# Energy of BH₃³⁺ in a planar arrangement: bounds proved in Lean

## Problem

I want rigorous lower and upper bounds on the ground-state energy of BH₃³⁺ in a planar arrangement, in hartree. It has 5 electrons, whose total spin is free. The Hamiltonian is the nonrelativistic Coulomb one, with fixed point nuclei, and the energy includes their repulsion. The Lean file below gives their positions in bohr.

## Result

The exact value is between -47.646 and -23.9587. The bounds differ by 50% of the size of the lower one.

## The claim in Lean 4

```lean
import Mathlib

open MeasureTheory

abbrev Space := EuclideanSpace ℝ (Fin 3)

/-- `N` quantum particles: their masses, their potential energy, and a condition on their wave function. -/
structure Particles (N : ℕ) where
  mass : Fin N → ℝ
  potential : (Fin N → Space) → ℝ
  Allowed : ((Fin N → Space) → ℝ) → Prop

def Particles.IsState {N : ℕ} (S : Particles N) (ψ : (Fin N → Space) → ℝ) : Prop :=
  ContDiff ℝ (⊤ : ℕ∞) ψ ∧ HasCompactSupport ψ ∧ S.Allowed ψ ∧ ∫ x, ψ x ^ 2 = 1

noncomputable def kinetic {N : ℕ} (mass : Fin N → ℝ) (ψ : (Fin N → Space) → ℝ)
    (x : Fin N → Space) : ℝ :=
  ∑ i, ∑ k, fderiv ℝ ψ x (Pi.single i (EuclideanSpace.single k 1)) ^ 2 / (2 * mass i)

noncomputable def Particles.energy {N : ℕ} (S : Particles N) (ψ : (Fin N → Space) → ℝ) : ℝ :=
  ∫ x, (kinetic S.mass ψ x + S.potential x * ψ x ^ 2)

noncomputable def Particles.groundEnergy {N : ℕ} (S : Particles N) : ℝ :=
  sInf (S.energy '' {ψ | S.IsState ψ})

/-- The Pauli principle for electrons, of which the first `up` have spin up and the rest spin down. -/
def Pauli {N : ℕ} (up : ℕ) (ψ : (Fin N → Space) → ℝ) : Prop :=
  ∀ i j : Fin N, i ≠ j → (i.val < up ↔ j.val < up) → ∀ x, ψ (x ∘ Equiv.swap i j) = -ψ x

/-- The Coulomb energy of electrons at `x`, among nuclei given as (charge, position). -/
noncomputable def coulomb {N : ℕ} (nuclei : List (ℝ × Space)) (x : Fin N → Space) : ℝ :=
  ∑ i, ((∑ j ∈ Finset.Iio i, 1 / ‖x i - x j‖) - (nuclei.map fun n => n.1 / ‖x i - n.2‖).sum)

/-- The Coulomb repulsion of the nuclei, with each pair counted once. -/
noncomputable def nuclearRepulsion : List (ℝ × Space) → ℝ
  | [] => 0
  | n :: rest => (rest.map fun m => n.1 * m.1 / ‖n.2 - m.2‖).sum + nuclearRepulsion rest

/-- `N` electrons, `up` of them with spin up, among fixed nuclei. -/
noncomputable def molecule (N up : ℕ) (nuclei : List (ℝ × Space)) : Particles N where
  mass _ := 1
  potential x := coulomb nuclei x + nuclearRepulsion nuclei
  Allowed := Pauli up

/-- The same particles, with a further condition on their wave function. -/
def Particles.restrict {N : ℕ} (S : Particles N) (P : ((Fin N → Space) → ℝ) → Prop) : Particles N :=
  { S with Allowed := fun ψ => S.Allowed ψ ∧ P ψ }

/-- The same particles, with `V` added to their potential energy. -/
def Particles.perturb {N : ℕ} (S : Particles N) (V : (Fin N → Space) → ℝ) : Particles N :=
  { S with potential := fun x => S.potential x + V x }

/-- The energy levels, by the min-max principle. They are counted from 0, with multiplicity. -/
noncomputable def Particles.level {N : ℕ} (S : Particles N) (k : ℕ) : ℝ :=
  sInf {E | ∃ ψ : Fin (k + 1) → (Fin N → Space) → ℝ, ∀ c : Fin (k + 1) → ℝ, ∑ a, c a ^ 2 = 1 →
    S.IsState (∑ a, c a • ψ a) ∧ S.energy (∑ a, c a • ψ a) ≤ E}

noncomputable def mean {N : ℕ} (f ψ : (Fin N → Space) → ℝ) : ℝ :=
  ∫ x, f x * ψ x ^ 2

/-- The value of `A` in the ground state, or its least value if there are several: the lower limit of
`A ψ` as the energy of `ψ` tends to the lowest. -/
noncomputable def Particles.groundValue {N : ℕ} (S : Particles N) (A : ((Fin N → Space) → ℝ) → ℝ) : ℝ :=
  sSup {a | ∃ ε > 0, ∀ ψ, S.IsState ψ → S.energy ψ ≤ S.groundEnergy + ε → a ≤ A ψ}

noncomputable def nuclei : List (ℝ × Space) :=
  [(5, !₂[0.286, 0.973, 0]), (1, !₂[-1.444, 0.214, 0]), (1, !₂[-0.65, -1.747, 0]),
   (1, !₂[0.665, -3.333, 0])]

noncomputable def quantity : ℝ :=
  (molecule 5 3 nuclei).groundEnergy

def Claim (bound : ℝ) : Prop :=
  bound ≤ quantity
```

## Numerical facts

These assertions were checked in ball arithmetic. The proof assumes them, as the proposition `Facts` about exact real numbers, with their definitions in the namespace `Numerics`. A body of `...` stands for an array in the certificate.

```python
def al(i:Nat)->Real: ...
def ce(i:Nat,k:Nat)->Real: ...
def cf(i:Nat)->Real: ...
def ix(t:Nat,i:Nat)->Nat: ...
def sw(i:Nat,j:Nat,t:Nat)->Nat: ...
def rr(i:Nat)->Real: ...
def cc(i:Nat)->Real: ...
def pa(i:Nat)->Real: ...
def zz(a:Nat)->Real:
    return 5 if a==0 else 1
def nu(a:Nat,k:Nat)->Real:
    return (0.286 if a==0 else -1.444 if a==1 else -0.65 if a==2 else 0.665) if k==0 else (0.973 if a==0 else 0.214 if a==1 else -1.747 if a==2 else -3.333) if k==1 else 0
def co(p:Real,d:Real)->Real:
    return 2/sqrt(pi)*(sqrt(p)*boys(0,p*d))
def pc(a:Nat,b:Nat,k:Nat)->Real:
    return (al(a)*ce(a,k)+al(b)*ce(b,k))/(al(a)+al(b))
@table(13,13)
def ov(a:Nat,b:Nat)->Real:
    return exp(-(al(a)*al(b)/(al(a)+al(b)))*sum((ce(a,k)-ce(b,k))**2 for k in range(3)))*sqrt(pi/(al(a)+al(b)))**3
@table(13,13)
def ki(a:Nat,b:Nat)->Real:
    return 2*al(a)*al(b)*(3/(2*(al(a)+al(b)))+sum((pc(a,b,k)-ce(a,k))*(pc(a,b,k)-ce(b,k)) for k in range(3)))
@table(13,13)
def na(a:Nat,b:Nat)->Real:
    return sum(zz(c)*co(al(a)+al(b),sum((pc(a,b,k)-nu(c,k))**2 for k in range(3))) for c in range(4))
@table(13,13,13,13)
def er(a:Nat,b:Nat,c:Nat,d:Nat)->Real:
    return co((al(a)+al(b))*(al(c)+al(d))/((al(a)+al(b))+(al(c)+al(d))),sum((pc(a,b,k)-pc(c,d,k))**2 for k in range(3)))
def gg(a:Nat,s:Real)->Real:
    return zz(a)-cc(a)*rr(a)**2+cc(a)*max(rr(a)-s,0)**2
def qq(a:Nat,s:Real)->Real:
    return cc(a)*(2*max(rr(a)-s,0)+rr(a)**2/max(s,rr(a)))
def dd(a:Nat,b:Nat)->Real:
    return sqrt(sum((nu(a,k)-nu(b,k))**2 for k in range(3)))
def ds(a:Nat)->Real:
    return 0 if a==0 else dd(0,a)
def low(a:Nat,j:Nat)->Real:
    return max(real(j)/50000-ds(a),ds(a)-(real(j)+1)/50000 if j<500000 else 0)
nr=5*(dd(0,1)**0/dd(0,1)+1/dd(0,2)+1/dd(0,3))+1/dd(1,2)+1/dd(1,3)+1/dd(2,3)
el=(-47.646-nr+pa(0)/2*pa(1)**2)/5
def ff(r:Real)->Real:
    return 1/sqrt(1+pa(0)**2*r**2)
def uu(g:Real)->Real:
    return pa(0)*(pa(1)*g-g**2/2)
assert 0<pa(0) and 1<pa(1)
assert all(0<rr(a) and 0<cc(a) and cc(a)*rr(a)**2<zz(a) for a in range(4))
assert all(el<=uu(ff((real(j)+1)/50000) if j<500000 else 0)-sum(qq(a,low(a,j)) for a in range(4))-sum(gg(a,low(a,j)) for a in range(4))**2/2 for j in range(500001))
assert all(0<al(ix(t,i)) for t in range(15600) for i in range(5))
assert all(i==j or (i<3 and 3<=j) or (j<3 and 3<=i) or all(sw(i,j,t)<15600 and sw(i,j,sw(i,j,t))==t and cf(sw(i,j,t))==-cf(t) and all(ix(sw(i,j,t),k)==ix(t,j if k==i else i if k==j else k) for k in range(5)) for t in range(15600)) for i in range(5) for j in range(5))
def me(s:Nat,t:Nat)->Real:
    return prod(ov(ix(s,i),ix(t,i)) for i in range(5))*(sum(ki(ix(s,i),ix(t,i)) for i in range(5))+(sum(sum(er(ix(s,i),ix(t,i),ix(s,j),ix(t,j)) for j in range(i))-na(ix(s,i),ix(t,i)) for i in range(5))+(nr-(-23.9587))))
assert sum(cf(s)*cf(t)*me(s,t) for s in range(15600) for t in range(15600))<0
```

The certificate's arrays, by value or by size: al: 13; ce: 13 × 3; cf: 15600; ix: 15600 × 5; sw: 5 × 5 × 15600; rr = [4.019138474406478, 1.4568338319740972, 0.9308090074936501, 1.3474026173535103]; cc = [0.30952780307416233, 0.4711678114486542, 1.154182522300437, 0.5508087374089449]; pa = [4.215214299194106, 2.8399667725859756].

## Proof

Comments that start with `-->` or `/->` are Lean's own output: what is new in the first goal and its hypotheses before the next tactic, apart from very long entries. In them, … is a subterm that hasn't changed since that goal or hypothesis was last shown.

```lean
noncomputable section
open Real Numerics Filter Topology
abbrev X := Fin 5 → Space
def HI {Y} [MeasureSpace Y] (f:Y→ℝ) (v:ℝ) := Integrable f ∧ ∫ x, f x = v
section
variable {Y:Type} [MeasureSpace Y] {f g:Y→ℝ} {a b:ℝ}
lemma HI.of (h:∫ x,f x=a) (p:0<a) : HI f a := ⟨.of_integral_ne_zero (by linarith),h⟩
lemma HI.eq (h:HI f a) (e:∀x,g x=f x) (v:b=a) : HI g b := by rwa [funext e,v]
lemma HI.mul (h:HI f a) (c:ℝ) : HI (fun x=>c*f x) (c*a) := ⟨h.1.const_mul c,by rw [integral_const_mul,h.2]⟩
lemma HI.add (h:HI f a) (k:HI g b) : HI (fun x=>f x+g x) (a+b) := ⟨h.1.add k.1,by rw [integral_add h.1 k.1,h.2,k.2]⟩
lemma HI.sub (h:HI f a) (k:HI g b) : HI (fun x=>f x-g x) (a-b) := ⟨h.1.sub k.1,by rw [integral_sub h.1 k.1,h.2,k.2]⟩
lemma HI.sum {I} (s:Finset I) {f:I→Y→ℝ} {a:I→ℝ} (h:∀i,HI (f i) (a i)) : HI (fun x=>∑i∈s,f i x) (∑i∈s,a i) := …  -- left out, as it's much like another proof
lemma HI.fub {Z} [MeasureSpace Z] [SFinite (volume:Measure Y)] [SFinite (volume:Measure Z)] {F:Y×Z→ℝ} (h:HI f a) (m:Measurable F) (p:∀z,0≤F z) (k:∀x,HI (fun y=>F (x,y)) (f x)) : HI F a := by
 have i:Integrable F (volume.prod volume) := (integrable_prod_iff m.aestronglyMeasurable).2 ⟨.of_forall fun x=>(k x).1,by simpa only [norm_of_nonneg (p _),(k _).2] using h.1⟩
 exact ⟨i,(integral_prod F i).trans (by simpa only [(k _).2] using h.2)⟩
end
def G (p:ℝ) (P x:Space) := exp (-p*‖x-P‖^2)
def M (p:ℝ) := √(π/p)^3
lemma gi {p} (h:0<p) (P) : HI (G p P) (M p) := by
 refine .of ?_ (by unfold M;positivity)
 unfold G M
 rw [integral_sub_right_eq_self (fun x:Space=>exp (-p*‖x‖^2)),GaussianFourier.integral_rexp_neg_mul_sq_norm h,sqrt_eq_rpow,←rpow_natCast,←rpow_mul (by positivity)]
 norm_num
lemma ns (x:Space) : ‖x‖^2=∑k,x k^2 := by simp [EuclideanSpace.norm_sq_eq]
lemma gp {a b:ℝ} (h:0<a+b) (A B x) : G a A x*G b B x=G (a*b/(a+b)) B A*G (a+b) ((a+b)⁻¹•(a•A+b•B)) x := by
 simp only [G,←exp_add,ns];congr 1
 simp [Fin.sum_univ_three];field_simp;ring
lemma g2 {a b:ℝ} (h:0<a+b) (A B) : HI (fun x=>G a A x*G b B x) (G (a*b/(a+b)) B A*M (a+b)) := ((gi h _).mul _).eq (gp h A B) rfl
def kr (p D t:ℝ) := (√p/√(p+t^2))^3*exp (-(p*t^2/(p+t^2))*D)
lemma keri {p} (h:0<p) (D) : ∫t in Set.Ioi 0,kr p D t=√p*boys 0 (p*D) := …  -- left out, as it's proved elsewhere
lemma cou {Y:Type} [MeasureSpace Y] [SFinite (volume:Measure Y)] {W:Y→ℝ} {d:Y→Space} {p S D:ℝ} (hp:0<p) (hS:0<S) (m:Measurable W) (md:Measurable d) (w:∀x,0≤W x) (h:∀t:ℝ,HI (fun x=>W x*exp (-t^2*‖d x‖^2)) (S*kr p D t)) : HI (fun x=>W x*(1/‖d x‖)) (S*co p D) := by
 have b:0<boys 0 (p*D) := intervalIntegral.intervalIntegral_pos_of_pos (Continuous.intervalIntegrable (by fun_prop) _ _) (by simp [exp_pos]) one_pos
 have k:Integrable (kr p D) (volume.restrict (Set.Ioi 0)) := .of_integral_ne_zero (by rw [keri hp];/-> ⊢ √p * boys 0 (p * D) ≠ 0 -/ positivity)
 have e:=integral_integral_swap (μ:=volume.restrict (Set.Ioi (0:ℝ))) (ν:=volume) (f:=fun t x=>W x*exp (-t^2*‖d x‖^2)) ((integrable_prod_iff (Measurable.aestronglyMeasurable (by fun_prop))).2 ⟨.of_forall fun t=>(h t).1,by simpa only [Function.uncurry,norm_of_nonneg (mul_nonneg (w _) (exp_nonneg _)),(h _).2] using k.const_mul S⟩)
 --> e : ∫ (x : ℝ) in Set.Ioi 0, ∫ (y : Y), W y * rexp (-x ^ 2 * ‖d y‖ ^ 2) = ∫ (y : Y), ∫ (x : ℝ) in Set.Ioi 0, W y * rexp (-x ^ 2 * ‖d y‖ ^ 2)
 have z (x) : ∫t in Set.Ioi (0:ℝ),exp (-t^2*‖d x‖^2)=√π/2*(1/‖d x‖) := by
  simp_rw [show ∀t:ℝ,-t^2*‖d x‖^2= -‖d x‖^2*t^2 from fun t=>by ring]
  --> ⊢ ∫ (t : ℝ) in Set.Ioi 0, rexp (-‖d x‖ ^ 2 * t ^ 2) = √π / 2 * (1 / ‖d x‖)
  rw [integral_gaussian_Ioi,sqrt_div pi_pos.le,sqrt_sq (norm_nonneg _)];/-> ⊢ √π / ‖d x‖ / 2 = √π / 2 * (1 / ‖d x‖) -/ ring
 simp only [(h _).2,integral_const_mul,keri hp,z,mul_left_comm (W _)] at e
 --> e : S * (√p * boys 0 (p * D)) = √π / 2 * ∫ (a : Y), W a * (1 / ‖d a‖)
 refine .of ?_ (by unfold co;/-> ⊢ 0 < S * (2 / √π * (√p * boys 0 (p * D))) -/ positivity)
 --> ⊢ ∫ (x : Y), W x * (1 / ‖d x‖) = S * co p D
 rw [co,mul_left_comm,e];/-> ⊢ ∫ (x : Y), W x * (1 / ‖d x‖) = 2 / √π * (√π / 2 * ∫ (a : Y), W a * (1 / ‖d a‖)) -/ field_simp
lemma c1 {p} (h:0<p) (P C) : HI (fun x=>G p P x*(1/‖x-C‖)) (M p*co p (‖P-C‖^2)) := by
 refine cou h (by unfold M;positivity) (by unfold G;fun_prop) (by fun_prop) (fun _=>exp_nonneg _) fun t=>(g2 (a:=p) (b:=t^2) (by positivity) P C).eq (fun _=>rfl) ?_
 --> t : ℝ  ⊢ M p * kr p (‖P - C‖ ^ 2) t = G (p * t ^ 2 / (p + t ^ 2)) C P * M (p + t ^ 2)
 simp only [M,kr,G,sqrt_div pi_pos.le];/-> ⊢ (√π / √p) ^ 3 * ((√p / √(p + t ^ 2)) ^ 3 * rexp (-(p * t ^ 2 / (p + t ^ 2)) * ‖P - C‖ ^ 2)) = rexp (-(p * t ^ 2 / (p + t ^ 2)) * ‖P - C‖ ^ 2) * (√π / √(p + t ^ 2)) ^ 3 -/ field_simp
lemma c2 {p q} (h:0<p) (k:0<q) (P Q) : HI (fun x:Space×Space=>G p P x.1*G q Q x.2*(1/‖x.1-x.2‖)) (M p*M q*co (p*q/(p+q)) (‖P-Q‖^2)) := by
 refine cou (by positivity) (by unfold M;positivity) (by unfold G;fun_prop) (by fun_prop) (fun _=>by unfold G;positivity) fun t=>?_
 --> t : ℝ
 --> ⊢ HI (fun x => G p P x.1 * G q Q x.2 * rexp (-t ^ 2 * ‖x.1 - x.2‖ ^ 2)) (M p * M q * kr (p * q / (p + q)) (‖P - Q‖ ^ 2) t)
 refine HI.fub (((g2 (a:=p) (b:=q*t^2/(q+t^2)) (by positivity) P Q).mul (M (q+t^2))).eq (fun _=>rfl) ?_) (by unfold G;fun_prop) (fun _=>by unfold G;positivity) fun x=>((g2 (a:=q) (b:=t^2) (by positivity) Q x).mul (G p P x)).eq (fun y=>?_) ?_
 --> ⊢ M p * M q * … = M (q + t ^ 2) * (G (p * (q * t ^ 2 / (q + t ^ 2)) / (p + q * t ^ 2 / (q + t ^ 2))) Q P * M (p + q * t ^ 2 / (q + t ^ 2)))
 · have a:p*(q*t^2/(q+t^2))/(p+q*t^2/(q+t^2))=p*q/(p+q)*t^2/(p*q/(p+q)+t^2) := by field_simp;/-> ⊢ t ^ 2 * (p * q + t ^ 2 * (p + q)) = t ^ 2 * (p * (q + t ^ 2) + q * t ^ 2) -/ ring
   have b:p+q*t^2/(q+t^2)=(p*q/(p+q)+t^2)*(p+q)/(q+t^2) := by field_simp;/-> ⊢ p * (q + t ^ 2) + q * t ^ 2 = p * q + t ^ 2 * (p + q) -/ ring
   rw [a,b];simp only [M,kr,G,sqrt_div pi_pos.le]
   --> ⊢ (√π / √p) ^ 3 * (√π / √q) ^ 3 * ((√(p * q / (p + q)) / √(p * q / (p + q) + t ^ 2)) ^ 3 * rexp (-(p * q / (p + q) * t ^ 2 / (p * q / (p + q) + t ^ 2)) * ‖P - Q‖ ^ 2)) = (√π / √(q + t ^ 2)) ^ 3 * (rexp (-(p * q / (p + q) * t ^ 2 / (p * q / (p + q) + t ^ 2)) * ‖P - Q‖ ^ 2) * (√π / √((p * q / (p + q) + t ^ 2) * (p + q) / (q + t ^ 2))) ^ 3)
   have c:0<p*q/(p+q)+t^2 := by positivity
   generalize p*q/(p+q)+t^2=z at *
   --> z : ℝ
   --> a : p * (q * t ^ 2 / (q + t ^ 2)) / (p + q * t ^ 2 / (q + t ^ 2)) = p * q / (p + q) * t ^ 2 / z
   --> b : p + q * t ^ 2 / (q + t ^ 2) = z * (p + q) / (q + t ^ 2);  c : 0 < z
   --> ⊢ (√π / √p) ^ 3 * (√π / √q) ^ 3 * ((√(p * q / (p + q)) / √z) ^ 3 * rexp (-(p * q / (p + q) * t ^ 2 / z) * ‖P - Q‖ ^ 2)) = (√π / √(q + t ^ 2)) ^ 3 * (rexp (-(p * q / (p + q) * t ^ 2 / z) * ‖P - Q‖ ^ 2) * (√π / √(z * (p + q) / (q + t ^ 2))) ^ 3)
   rw [sqrt_div (by positivity),sqrt_div (by positivity),sqrt_mul h.le,sqrt_mul c.le];/-> ⊢ (√π / √p) ^ 3 * (√π / √q) ^ 3 * ((√p * √q / √(p + q) / √z) ^ 3 * …) = (√π / √(q + t ^ 2)) ^ 3 * (… * (√π / (√z * √(p + q) / √(q + t ^ 2))) ^ 3) -/ field_simp
 --> x y : Space
 --> ⊢ G p P (x, y).1 * G q Q (x, y).2 * rexp (-t ^ 2 * ‖(x, y).1 - (x, y).2‖ ^ 2) = G p P x * (G q Q y * G (t ^ 2) x y)
 · simp only [G,norm_sub_rev x y];/-> ⊢ rexp (-p * ‖x - P‖ ^ 2) * rexp (-q * ‖y - Q‖ ^ 2) * rexp (-t ^ 2 * ‖y - x‖ ^ 2) = rexp (-p * ‖x - P‖ ^ 2) * (rexp (-q * ‖y - Q‖ ^ 2) * rexp (-t ^ 2 * ‖y - x‖ ^ 2)) -/ ring
 --> x : Space
 --> ⊢ M (q + t ^ 2) * (G p P x * G (q * t ^ 2 / (q + t ^ 2)) Q x) = G p P x * (G (q * t ^ 2 / (q + t ^ 2)) x Q * M (q + t ^ 2))
 · simp only [G,norm_sub_rev x Q];/-> ⊢ M (q + t ^ 2) * (rexp (-p * ‖x - P‖ ^ 2) * rexp (-(q * t ^ 2 / (q + t ^ 2)) * ‖Q - x‖ ^ 2)) = rexp (-p * ‖x - P‖ ^ 2) * (rexp (-(q * t ^ 2 / (q + t ^ 2)) * ‖Q - x‖ ^ 2) * M (q + t ^ 2)) -/ ring
lemma mom {p} (h:0<p) : HI (fun x:Space=>‖x‖^2*exp (-p*‖x‖^2)) (3/(2*p)*M p) := by
 refine .of ?_ (by unfold M;/-> ⊢ 0 < 3 / (2 * p) * √(π / p) ^ 3 -/ positivity)
 --> ⊢ ∫ (x : Space), ‖x‖ ^ 2 * rexp (-p * ‖x‖ ^ 2) = 3 / (2 * p) * M p
 rw [←(gi h 0).2];simp only [G,sub_zero]
 --> ⊢ ∫ (x : Space), ‖x‖ ^ 2 * rexp (-p * ‖x‖ ^ 2) = 3 / (2 * p) * ∫ (x : Space), rexp (-p * ‖x‖ ^ 2)
 rw [integral_fun_norm_addHaar volume (fun r=>r^2*exp (-p*r^2)),integral_fun_norm_addHaar (volume:Measure Space) (fun r=>exp (-p*r^2))]
 --> ⊢ Module.finrank ℝ Space • volume.real (Metric.ball 0 1) • ∫ (y : ℝ) in Set.Ioi 0, y ^ (Module.finrank ℝ Space - 1) • (y ^ 2 * rexp (-p * y ^ 2)) = 3 / (2 * p) * Module.finrank ℝ Space • volume.real (Metric.ball 0 1) • ∫ (y : ℝ) in Set.Ioi 0, y ^ (Module.finrank ℝ Space - 1) • rexp (-p * y ^ 2)
 have a:=integral_rpow_mul_exp_neg_mul_rpow (q:=4) two_pos (by norm_num) h
 --> a : ∫ (x : ℝ) in Set.Ioi 0, x ^ 4 * rexp (-p * x ^ 2) = p ^ (-(4 + 1) / 2) * (1 / 2) * Gamma ((4 + 1) / 2)
 have b:=integral_rpow_mul_exp_neg_mul_rpow (q:=2) two_pos (by norm_num) h
 --> b : ∫ (x : ℝ) in Set.Ioi 0, x ^ 2 * rexp (-p * x ^ 2) = p ^ (-(2 + 1) / 2) * (1 / 2) * Gamma ((2 + 1) / 2)
 rw [show ((4:ℝ)+1)/2=3/2+1 by norm_num,Gamma_add_one (by norm_num),show -((4:ℝ)+1)/2= -(3/2)-1 by norm_num,rpow_sub_one h.ne'] at a
 --> a : ∫ (x : ℝ) in Set.Ioi 0, x ^ 4 * rexp (-p * x ^ 2) = p ^ (-(3 / 2)) / p * (1 / 2) * (3 / 2 * Gamma (3 / 2))
 norm_num [←mul_assoc,←pow_add] at a b ⊢
 --> a : ∫ (x : ℝ) in Set.Ioi 0, x ^ 4 * rexp (-(p * x ^ 2)) = p ^ (-(3 / 2)) / p * (1 / 2) * (3 / 2) * Gamma (3 / 2)
 --> b : ∫ (x : ℝ) in Set.Ioi 0, x ^ 2 * rexp (-(p * x ^ 2)) = p ^ (-(3 / 2)) * (1 / 2) * Gamma (3 / 2)
 --> ⊢ 3 * volume.real (Metric.ball 0 1) * ∫ (y : ℝ) in Set.Ioi 0, y ^ 4 * rexp (-(p * y ^ 2)) = 3 / (2 * p) * 3 * volume.real (Metric.ball 0 1) * ∫ (y : ℝ) in Set.Ioi 0, y ^ 2 * rexp (-(p * y ^ 2))
 rw [a,b];/-> ⊢ 3 * volume.real (Metric.ball 0 1) * (p ^ (-(3 / 2)) / p * (1 / 2) * (3 / 2) * Gamma (3 / 2)) = … * (p ^ (-(3 / 2)) * (1 / 2) * Gamma (3 / 2)) -/ ring
lemma k1 {p} (h:0<p) (P A B:Space) : HI (fun x=>G p P x*∑k,(x k-A k)*(x k-B k)) (M p*(3/(2*p)+∑k,(P k-A k)*(P k-B k))) := by
 have o (k) : HI (fun x=>x k*G p 0 x) 0 := by
  constructor
  --> ⊢ Integrable (fun x => x.ofLp k * G p 0 x) volume
  · refine ((mom h).add (gi h 0)).1.mono' (by unfold G;fun_prop) (.of_forall fun x=>?_)
    --> x : Space  ⊢ ‖x.ofLp k * G p 0 x‖ ≤ ‖x‖ ^ 2 * rexp (-p * ‖x‖ ^ 2) + G p 0 x
    have:‖x k‖≤‖x‖^2+1 := by nlinarith [PiLp.norm_apply_le x k,sq_nonneg (‖x‖-1)]
    simp only [G,sub_zero,norm_mul,norm_of_nonneg (exp_nonneg _)];/-> ⊢ ‖x.ofLp k‖ * rexp (-p * ‖x‖ ^ 2) ≤ ‖x‖ ^ 2 * rexp (-p * ‖x‖ ^ 2) + rexp (-p * ‖x‖ ^ 2) -/ nlinarith [exp_pos (-p*‖x‖^2)]
  --> ⊢ ∫ (x : Space), (fun x => x.ofLp k * G p 0 x) x = 0
  · have:=integral_neg_eq_self (fun x:Space=>x k*G p 0 x) volume
    --> this : ∫ (x : Space), (-x).ofLp k * G p 0 (-x) = ∫ (x : Space), x.ofLp k * G p 0 x
    simp [G,integral_neg] at this ⊢;/-> this : -∫ (a : Space), a.ofLp k * rexp (-(p * ‖a‖ ^ 2)) = ∫ (x : Space), x.ofLp k * rexp (-(p * ‖x‖ ^ 2))  ⊢ ∫ (x : Space), x.ofLp k * rexp (-(p * ‖x‖ ^ 2)) = 0 -/ linarith
 have a:=((mom h).add ((gi h 0).mul (∑k,(P k-A k)*(P k-B k)))).add (HI.sum .univ fun k=>(o k).mul (2*P k-A k-B k))
 --> a : HI (fun x => ‖x‖ ^ 2 * rexp (-p * ‖x‖ ^ 2) + (∑ k, (P.ofLp k - A.ofLp k) * (P.ofLp k - B.ofLp k)) * G p 0 x + ∑ i, (2 * P.ofLp i - A.ofLp i - B.ofLp i) * (x.ofLp i * G p 0 x)) (3 / (2 * p) * M p + (∑ k, (P.ofLp k - A.ofLp k) * (P.ofLp k - B.ofLp k)) * M p + ∑ i, (2 * P.ofLp i - A.ofLp i - B.ofLp i) * 0)
 have z:=a.2
 --> z : ∫ (x : Space), (fun x => ‖x‖ ^ 2 * rexp (-p * ‖x‖ ^ 2) + (∑ k, (P.ofLp k - A.ofLp k) * (P.ofLp k - B.ofLp k)) * G p 0 x + ∑ i, (2 * P.ofLp i - A.ofLp i - B.ofLp i) * (x.ofLp i * G p 0 x)) x = 3 / (2 * p) * M p + (∑ k, (P.ofLp k - A.ofLp k) * (P.ofLp k - B.ofLp k)) * M p + ∑ i, (2 * P.ofLp i - A.ofLp i - B.ofLp i) * 0
 rw [←integral_sub_right_eq_self _ P] at z
 --> z : ∫ (x : Space), ‖x - P‖ ^ 2 * rexp (-p * ‖x - P‖ ^ 2) + … * G p 0 (x - P) + ∑ i, … * ((x - P).ofLp i * G p 0 (x - P)) ∂volume = …
 refine HI.eq ⟨a.1.comp_sub_right P,z⟩ (fun x=>?_) (by simp;/-> ⊢ M p * (3 / (2 * p) + ∑ x, (P.ofLp x - A.ofLp x) * (P.ofLp x - B.ofLp x)) = 3 / (2 * p) * M p + (∑ x, (P.ofLp x - A.ofLp x) * (P.ofLp x - B.ofLp x)) * M p -/ ring)
 --> x : Space
 --> ⊢ … = ‖x - P‖ ^ 2 * rexp (-p * ‖x - P‖ ^ 2) + (∑ k, …) * G p 0 (x - P) + ∑ i, (2 * P.ofLp i - A.ofLp i - B.ofLp i) * ((x - P).ofLp i * G p 0 (x - P))
 simp only [G,sub_zero];generalize exp _=e
 --> e : ℝ
 --> ⊢ e * ∑ x_1, (x.ofLp x_1 - A.ofLp x_1) * (x.ofLp x_1 - B.ofLp x_1) = ‖x - P‖ ^ 2 * e + (∑ x, (P.ofLp x - A.ofLp x) * (P.ofLp x - B.ofLp x)) * e + ∑ x_1, (2 * P.ofLp x_1 - A.ofLp x_1 - B.ofLp x_1) * ((x - P).ofLp x_1 * e)
 simp [ns,Fin.sum_univ_three];ring
lemma m0 {n} {g:Fin n→Space→ℝ} {S:Fin n→ℝ} (h:∀i,HI (g i) (S i)) : HI (fun x:Fin n→Space=>∏i,g i (x i)) (∏i,S i) :=
 ⟨Integrable.fintype_prod fun i=>(h i).1,by rw [integral_fintype_prod_volume_eq_prod];simp only [(h _).2]⟩
lemma m1 {n} {g:Fin n→Space→ℝ} {S:Fin n→ℝ} (h:∀i,HI (g i) (S i)) (j) {f:Space→ℝ} {v} (k:HI (fun x=>g j x*f x) (S j*v)) : HI (fun x:Fin n→Space=>(∏i,g i (x i))*f (x j)) ((∏i,S i)*v) := by
 refine (m0 (g:=fun i x=>g i x*if i=j then f x else 1) (S:=fun i=>S i*if i=j then v else 1) fun i=>?_).eq (fun x=>?_) ?_
 --> i : Fin n  ⊢ HI (fun x => g i x * if i = j then f x else 1) (S i * if i = j then v else 1)
 · by_cases e:i=j <;> simp [e,k,h]
 --> x : Fin n → Space  ⊢ (∏ i, g i (x i)) * f (x j) = ∏ i, g i (x i) * if i = j then f (x i) else 1
 all_goals rw [Finset.prod_mul_distrib];simp
def vec (f:ℕ→ℝ) : Space := WithLp.toLp 2 fun k=>f k
def W (a b:ℕ) (x) := G (al a) (vec (ce a)) x*G (al b) (vec (ce b)) x
def K (a b:ℕ) := G (al a*al b/(al a+al b)) (vec (ce b)) (vec (ce a))
lemma vd (f g) : ‖vec f-vec g‖^2=∑k∈Finset.range 3,(f k-g k)^2 := by simp [ns,vec,Finset.sum_range]
lemma ove (a b) : ov a b=K a b*M (al a+al b) := by simp only [ov,K,G,M,vd]
section
variable {a b:ℕ} (h:0<al a+al b)
include h
lemma we (x) : W a b x=K a b*G (al a+al b) (vec (pc a b)) x := by
 rw [W,gp h,K];congr 2;ext k;simp [vec,pc];/-> k : Fin 3  ⊢ (al a + al b)⁻¹ * (al a * ce a ↑k) + (al a + al b)⁻¹ * (al b * ce b ↑k) = (al a * ce a ↑k + al b * ce b ↑k) / (al a + al b) -/ ring
lemma w0 : HI (W a b) (ov a b) := ((gi h _).mul _).eq (we h) (ove a b)
lemma w1 {f:Space→ℝ} {v} (k:HI (fun x=>G (al a+al b) (vec (pc a b)) x*f x) (M (al a+al b)*v)) : HI (fun x=>W a b x*f x) (ov a b*v) :=
 (k.mul (K a b)).eq (fun x=>by rw [we h,mul_assoc]) (by rw [ove,mul_assoc])
end
lemma m2 {a b:Fin 5→ℕ} (h:∀i,0<al (a i)+al (b i)) (i j) (n:j≠i) : HI (fun x:X=>(∏l,W (a l) (b l) (x l))*(1/‖x i-x j‖)) ((∏l,ov (a l) (b l))*er (a i) (b i) (a j) (b j)) := by
 have c:=c2 (h i) (h j) (vec (pc (a i) (b i))) (vec (pc (a j) (b j)))
 --> c : HI (fun x => G (al (a i) + al (b i)) (vec (pc (a i) (b i))) x.1 * G (al (a j) + al (b j)) (vec (pc (a j) (b j))) x.2 * (1 / ‖x.1 - x.2‖)) (M (al (a i) + al (b i)) * M (al (a j) + al (b j)) * co ((al (a i) + al (b i)) * (al (a j) + al (b j)) / (al (a i) + al (b i) + (al (a j) + al (b j)))) (‖vec (pc (a i) (b i)) - vec (pc (a j) (b j))‖ ^ 2))
 have d:HI _ _ := ⟨c.1.integral_prod_left,(integral_prod _ c.1).symm.trans c.2⟩
 --> d : HI (fun x => ∫ (y : Space), G (al (a i) + al (b i)) (vec (pc (a i) (b i))) (x, y).1 * G (al (a j) + al (b j)) (vec (pc (a j) (b j))) (x, y).2 * (1 / ‖(x, y).1 - (x, y).2‖)) (M (al (a i) + al (b i)) * M (al (a j) + al (b j)) * co ((al (a i) + al (b i)) * (al (a j) + al (b j)) / (al (a i) + al (b i) + (al (a j) + al (b j)))) (‖vec (pc (a i) (b i)) - vec (pc (a j) (b j))‖ ^ 2))
 have z:M (al (a j)+al (b j))≠0 := by have:=h j;unfold M;/-> this : 0 < al (a j) + al (b j)  ⊢ √(π / (al (a j) + al (b j))) ^ 3 ≠ 0 -/ positivity
 have e:HI (fun x=>W (a i) (b i) x*co (al (a j)+al (b j)) (‖vec (pc (a j) (b j))-x‖^2)) (ov (a i) (b i)*er (a i) (b i) (a j) (b j)) := by
  refine w1 (h i) ((d.mul (M (al (a j)+al (b j)))⁻¹).eq (fun x=>?_) ?_)
  --> x : Space
  --> ⊢ G (al (a i) + al (b i)) (vec (pc (a i) (b i))) x * … = (M (al (a j) + al (b j)))⁻¹ * ∫ (y : Space), G (al (a i) + al (b i)) (vec (pc (a i) (b i))) (x, y).1 * G (al (a j) + al (b j)) (vec (pc (a j) (b j))) (x, y).2 * (1 / ‖(x, y).1 - (x, y).2‖)
  · simp only [mul_assoc,integral_const_mul,norm_sub_rev x,(c1 (h j) _ _).2];/-> ⊢ … = (M (al (a j) + al (b j)))⁻¹ * (G (al (a i) + al (b i)) (vec (pc (a i) (b i))) x * (M (al (a j) + al (b j)) * co (al (a j) + al (b j)) (‖vec (pc (a j) (b j)) - x‖ ^ 2))) -/ field_simp
  --> ⊢ M (al (a i) + al (b i)) * er (a i) (b i) (a j) (b j) = (M (al (a j) + al (b j)))⁻¹ * (M (al (a i) + al (b i)) * M (al (a j) + al (b j)) * co ((al (a i) + al (b i)) * (al (a j) + al (b j)) / (al (a i) + al (b i) + (al (a j) + al (b j)))) (‖vec (pc (a i) (b i)) - vec (pc (a j) (b j))‖ ^ 2))
  · rw [vd,er];/-> ⊢ M (al (a i) + al (b i)) * co … (∑ k ∈ Finset.range 3, (pc (a i) (b i) k - pc (a j) (b j) k) ^ 2) = (M (al (a j) + al (b j)))⁻¹ * (M (al (a i) + al (b i)) * M (al (a j) + al (b j)) * co ((al (a i) + al (b i)) * (al (a j) + al (b j)) / (al (a i) + al (b i) + (al (a j) + al (b j)))) (∑ k ∈ Finset.range 3, (pc (a i) (b i) k - pc (a j) (b j) k) ^ 2)) -/ field_simp
 obtain ⟨j,rfl⟩:=Fin.exists_succAbove_eq n
 --> j : Fin 4;  n : i.succAbove j ≠ i;  z : M (al (a (i.succAbove j)) + al (b (i.succAbove j))) ≠ 0
 --> e : HI (fun x => W (a i) (b i) x * co (al (a (i.succAbove j)) + al (b (i.succAbove j))) (‖vec (pc (a (i.succAbove j)) (b (i.succAbove j))) - x‖ ^ 2)) (ov (a i) (b i) * er (a i) (b i) (a (i.succAbove j)) (b (i.succAbove j)))
 --> ⊢ HI (fun x => (∏ l, W (a l) (b l) (x l)) * (1 / ‖x i - x (i.succAbove j)‖)) ((∏ l, ov (a l) (b l)) * er (a i) (b i) (a (i.succAbove j)) (b (i.succAbove j)))
 have f:=HI.fub (F:=fun x:Space×(Fin 4→Space)=>W (a i) (b i) x.1*((∏l,W (a (i.succAbove l)) (b (i.succAbove l)) (x.2 l))*(1/‖x.2 j-x.1‖))) (e.mul (∏l,ov (a (i.succAbove l)) (b (i.succAbove l)))) (by unfold W G;fun_prop) (fun _=>by unfold W G;positivity) fun x=>((m1 (fun l=>w0 (h (i.succAbove l))) j (w1 (h _) (c1 (h _) _ x))).mul (W (a i) (b i) x)).eq (fun _=>rfl) (by ring)
 --> f : HI (fun x => W (a i) (b i) x.1 * ((∏ l, W (a (i.succAbove l)) (b (i.succAbove l)) (x.2 l)) * (1 / ‖x.2 j - x.1‖))) ((∏ l, ov (a (i.succAbove l)) (b (i.succAbove l))) * (ov (a i) (b i) * er (a i) (b i) (a (i.succAbove j)) (b (i.succAbove j))))
 have m:=volume_preserving_piFinSuccAbove (fun _=>Space) i
 --> m : MeasurePreserving (⇑(MeasurableEquiv.piFinSuccAbove (fun x => Space) i)) volume volume
 have y:=f.2
 --> y : ∫ (x : Space × (Fin 4 → Space)), (fun x => W (a i) (b i) x.1 * ((∏ l, W (a (i.succAbove l)) (b (i.succAbove l)) (x.2 l)) * (1 / ‖x.2 j - x.1‖))) x = (∏ l, ov (a (i.succAbove l)) (b (i.succAbove l))) * (ov (a i) (b i) * er (a i) (b i) (a (i.succAbove j)) (b (i.succAbove j)))
 rw [←m.integral_comp'] at y
 --> y : ∫ (x : Fin (4 + 1) → Space), W (a i) (b i) ((MeasurableEquiv.piFinSuccAbove (fun x => Space) i) x).1 * ((∏ l, W (a (i.succAbove l)) (b (i.succAbove l)) (((MeasurableEquiv.piFinSuccAbove (fun x => Space) i) x).2 l)) * (1 / ‖((MeasurableEquiv.piFinSuccAbove (fun x => Space) i) x).2 j - ((MeasurableEquiv.piFinSuccAbove (fun x => Space) i) x).1‖)) ∂volume = …
 refine HI.eq ⟨m.integrable_comp_of_integrable f.1,y⟩ (fun x=>?_) ?_
 --> x : X
 --> ⊢ … = ((fun x => W (a i) (b i) x.1 * ((∏ l, W (a (i.succAbove l)) (b (i.succAbove l)) (x.2 l)) * (1 / ‖x.2 j - x.1‖))) ∘ ⇑(MeasurableEquiv.piFinSuccAbove (fun x => Space) i)) x
 · rw [Fin.prod_univ_succAbove _ i,norm_sub_rev,mul_assoc];/-> ⊢ W (a i) (b i) (x i) * ((∏ i_1, W (a (i.succAbove i_1)) (b (i.succAbove i_1)) (x (i.succAbove i_1))) * (1 / ‖x (i.succAbove j) - x i‖)) = … -/ rfl
 --> ⊢ (∏ l, ov (a l) (b l)) * … = (∏ l, ov (a (i.succAbove l)) (b (i.succAbove l))) * (ov (a i) (b i) * er (a i) (b i) (a (i.succAbove j)) (b (i.succAbove j)))
 · rw [Fin.prod_univ_succAbove _ i];/-> ⊢ (ov (a i) (b i) * ∏ i_1, ov (a (i.succAbove i_1)) (b (i.succAbove i_1))) * … = … -/ ring
def V (x:X) := ∑i,((∑j∈Finset.Iio i,1/‖x i-x j‖)-∑a:Fin 4,zz a*(1/‖x i-vec (nu a)‖))+nr
abbrev SS := molecule 5 3 nuclei
lemma dde (a b) : ‖vec (nu a)-vec (nu b)‖=dd a b := by rw [dd,←vd,sqrt_sq (norm_nonneg _)]
lemma pot : SS.potential=V := by
 have:nuclei=[(5,vec (nu 0)),(1,vec (nu 1)),(1,vec (nu 2)),(1,vec (nu 3))] := by
  simp only [nuclei,List.cons.injEq,Prod.mk.injEq,true_and,and_true]
  --> ⊢ !₂[0.286, 0.973, 0] = vec (nu 0) ∧ !₂[-1.444, 0.214, 0] = vec (nu 1) ∧ !₂[-0.65, -1.747, 0] = vec (nu 2) ∧ !₂[0.665, -3.333, 0] = vec (nu 3)
  refine ⟨?_,?_,?_,?_⟩ <;> ext k <;> fin_cases k <;> simp [vec,nu]
 ext x;simp only [SS,molecule,V,this];congr 1
 --> x : Fin 5 → Space
 --> ⊢ coulomb [(5, vec (nu 0)), (1, vec (nu 1)), (1, vec (nu 2)), (1, vec (nu 3))] x = ∑ i, (∑ j < i, 1 / ‖x i - x j‖ - ∑ a, zz ↑a * (1 / ‖x i - vec (nu ↑a)‖))
 · simp [coulomb,Fin.sum_univ_four,zz,add_assoc,div_eq_mul_inv]
 --> x : Fin 5 → Space
 --> ⊢ nuclearRepulsion [(5, vec (nu 0)), (1, vec (nu 1)), (1, vec (nu 2)), (1, vec (nu 3))] = nr
 · simp [nuclearRepulsion,dde,nr];/-> ⊢ 5 / dd 0 1 + (5 / dd 0 2 + 5 / dd 0 3) + ((dd 1 2)⁻¹ + (dd 1 3)⁻¹ + (dd 2 3)⁻¹) = 5 * ((dd 0 1)⁻¹ + (dd 0 2)⁻¹ + (dd 0 3)⁻¹) + (dd 1 2)⁻¹ + (dd 1 3)⁻¹ + (dd 2 3)⁻¹ -/ ring
lemma mv {a b:ℕ→ℕ} (h:∀i:Fin 5,0<al (a i)+al (b i)) : HI (fun x:X=>(∏l:Fin 5,W (a l) (b l) (x l))*V x) ((∏l:Fin 5,ov (a l) (b l))*(∑i:Fin 5,((∑j∈Finset.range i,er (a i) (b i) (a j) (b j))-na (a i) (b i))+nr)) := by
 have o:=fun i=>w0 (h i)
 --> o : ∀ (i : Fin 5), HI (W (a ↑i) (b ↑i)) (ov (a ↑i) (b ↑i))
 refine ((HI.sum .univ fun i:Fin 5=>(HI.sum (Finset.Iio i).attach fun j=>m2 h i j.1 (Finset.mem_Iio.1 j.2).ne).sub (HI.sum .univ fun c:Fin 4=>(m1 o i (w1 (h i) (c1 (h i) _ (vec (nu c))))).mul (zz c))).add ((m0 o).mul nr)).eq (fun x=>?_) ?_
 --> x : X
 --> ⊢ (∏ l, W (a ↑l) (b ↑l) (x l)) * V x = ∑ i, (∑ i_1 ∈ (Finset.Iio i).attach, (∏ l, W (a ↑l) (b ↑l) (x l)) * (1 / ‖x i - x ↑i_1‖) - ∑ i_1, zz ↑i_1 * ((∏ i, W (a ↑i) (b ↑i) (x i)) * (1 / ‖x i - vec (nu ↑i_1)‖))) + nr * ∏ i, W (a ↑i) (b ↑i) (x i)
 all_goals simp only [mul_left_comm (zz _),←Finset.mul_sum,←mul_sub,mul_comm nr,←mul_add,V];congr 3;ext i;congr 1
 --> i : Fin 5  ⊢ ∑ j < i, 1 / ‖x i - x j‖ = ∑ i_1 ∈ (Finset.Iio i).attach, 1 / ‖x i - x ↑i_1‖
 · exact (Finset.sum_attach _ _).symm
 --> i : Fin 5
 --> ⊢ ∑ j ∈ Finset.range ↑i, er (a ↑i) (b ↑i) (a j) (b j) = ∑ i_1 ∈ (Finset.Iio i).attach, er (a ↑i) (b ↑i) (a ↑↑i_1) (b ↑↑i_1)
 · rw [Finset.sum_attach _ (fun j:Fin 5=>er (a i) (b i) (a j) (b j)),←Nat.Iio_eq_range,←Fin.map_valEmbedding_Iio,Finset.sum_map];/-> ⊢ ∑ x < i, er (a ↑i) (b ↑i) (a (Fin.valEmbedding x)) (b (Fin.valEmbedding x)) = ∑ x < i, er (a ↑i) (b ↑i) (a ↑x) (b ↑x) -/ rfl
 --> i : Fin 5
 --> ⊢ na (a ↑i) (b ↑i) = ∑ i_1, zz ↑i_1 * co (al (a ↑i) + al (b ↑i)) (‖vec (pc (a ↑i) (b ↑i)) - vec (nu ↑i_1)‖ ^ 2)
 · simp only [na,vd,Finset.sum_range]
def ee (i:Fin 5) (k:Fin 3) : X := Pi.single i (EuclideanSpace.single k 1)
def D (f:X→ℝ) (i k) (x:X) := fderiv ℝ f x (ee i k)
abbrev Sm (f:X→ℝ) := ContDiff ℝ (⊤:ℕ∞) f
lemma Sm.d {f} (h:Sm f) : Differentiable ℝ f := h.differentiable (by simp)
lemma Sm.c {f} (h:Sm f) (i k) : Continuous (D f i k) := (h.continuous_fderiv (by simp)).clm_apply continuous_const
lemma ic {f g:X→ℝ} (h:HasCompactSupport f) (c:Continuous g) (z:∀x,f x=0→fderiv ℝ f x=0→ g x=0) : Integrable g := …  -- left out, as it's much like another proof
lemma loc {f w v:X→ℝ} (s:Sm f) (h:HasCompactSupport f) (i:Integrable fun x=>w x*v x) (c:Continuous w) (p:∀x,w x≠0) : Integrable fun x=>v x*f x^2 := by
 have a:Continuous fun x=>f x^2/w x := (s.continuous.pow 2).div c p
 obtain ⟨C,b⟩:=a.bounded_above_of_compact_support (h.mono (by intro x;simp;/-> x : X  ⊢ ¬f x = 0 → ¬w x = 0 → ¬f x = 0 -/ tauto))
 --> C : ℝ;  b : ∀ (x : X), ‖f x ^ 2 / w x‖ ≤ C
 refine (i.bdd_mul a.aestronglyMeasurable (.of_forall b)).congr (.of_forall fun x=>?_)
 --> x : X  ⊢ (fun x => f x ^ 2 / w x * (w x * v x)) x = (fun x => v x * f x ^ 2) x
 have:=p x;dsimp only;/-> this : w x ≠ 0  ⊢ f x ^ 2 / w x * (w x * v x) = v x * f x ^ 2 -/ field_simp
lemma ap (F:Facts) (s t:Fin 15600) (i:Fin 5) : 0<al (ix s i)+al (ix t i) := add_pos (F.2.2.2.1 _ s.2 _ i.2) (F.2.2.2.1 _ t.2 _ i.2)
def T (f:X→ℝ) (x) := ∑i,∑k,D f i k x^2/2
lemma en (F:Facts) {f} (s:Sm f) (h:HasCompactSupport f) : HI (fun x=>T f x+V x*f x^2) (SS.energy f) := by
 have:=s.c
 --> this : ∀ (i : Fin 5) (k : Fin 3), Continuous (D f i k)
 refine ⟨(ic h (g:=T f) (by unfold T;fun_prop) (by intro x a b;simp [T,D,b])).add (loc s h (mv (ap F 0 0)).1 (by unfold W G;fun_prop) fun _=>by unfold W G;positivity),?_⟩
 --> ⊢ ∫ (x : X), (fun x => T f x + V x * f x ^ 2) x = SS.energy f
 rw [Particles.energy,pot];/-> ⊢ ∫ (x : X), (fun x => T f x + V x * f x ^ 2) x = ∫ (x : Fin 5 → Space), kinetic SS.mass f x + V x * f x ^ 2 -/ simp [kinetic,T,D,ee,molecule]
lemma dl {f:X→ℝ} {x i k v} (d:DifferentiableAt ℝ f x) (h:HasDerivAt (fun t:ℝ=>f (x+t•ee i k)) v 0) : D f i k x=v := HasDerivAt.unique (d.hasFDerivAt.hasLineDerivAt _) h
lemma dn (x:X) (A:Space) (i j k) : HasDerivAt (fun t:ℝ=>‖(x+t•ee i k) j-A‖^2) (if j=i then 2*(x i k-A k) else 0) 0 := by
 refine ((((hasDerivAt_id' (0:ℝ)).smul_const (ee i k j)).const_add (x j)).sub_const A).norm_sq.congr_deriv ?_
 --> ⊢ 2 * inner ℝ (x j + 0 • ee i k j - A) (1 • ee i k j) = if j = i then 2 * ((x i).ofLp k - A.ofLp k) else 0
 by_cases h:j=i <;> simp [ee,h,EuclideanSpace.inner_single_right]
def ph (t:ℕ) (x:X) := exp (∑i:Fin 5,-al (ix t i)*‖x i-vec (ce (ix t i))‖^2)
def ps (x:X) := ∑t:Fin 15600,cf t*ph t x
lemma sm : Sm ps := ContDiff.sum fun t _=>contDiff_const.mul (ContDiff.exp (ContDiff.sum fun i _=>contDiff_const.mul (ContDiff.norm_sq ℝ (by fun_prop))))
lemma dps (i k x) : D ps i k x=∑t:Fin 15600,cf t*(ph t x*(-al (ix t i)*(2*(x i k-vec (ce (ix t i)) k)))) := by
 refine dl (sm.d x) (HasDerivAt.fun_sum fun t _=>HasDerivAt.const_mul _ ?_)
 --> t : Fin 15600;  x✝ : t ∈ Finset.univ  ⊢ HasDerivAt (fun t_1 => ph (↑t) (x + t_1 • ee i k)) … 0
 refine (HasDerivAt.fun_sum fun (j:Fin 5) _=>(dn x (vec (ce (ix t j))) i j k).const_mul (-al (ix t j))).exp.congr_deriv ?_
 --> ⊢ (rexp (∑ i_1, -al (ix ↑t ↑i_1) * ‖(x + 0 • ee i k) i_1 - vec (ce (ix ↑t ↑i_1))‖ ^ 2) * ∑ i_1, -al (ix ↑t ↑i_1) * if i_1 = i then 2 * ((x i).ofLp k - (vec (ce (ix ↑t ↑i_1))).ofLp k) else 0) = ph (↑t) x * …
 simp [ph]
lemma pp (s t x) : ∏i:Fin 5,W (ix s i) (ix t i) (x i)=ph s x*ph t x := by simp only [W,G,ph,exp_sum,Finset.prod_mul_distrib]
lemma sqs {n} (f:Fin 5→Fin 3→Fin n→ℝ) : ∑i,∑k,(∑t,f i k t)^2/2=∑s,∑t,∑i,∑k,f i k s*f i k t/2 := by
 simp only [sq,Finset.sum_mul_sum,Finset.sum_div,Fin.sum_univ_five,Fin.sum_univ_three,Finset.sum_add_distrib]
lemma sqv {n} (f:Fin n→ℝ) (v:ℝ) : v*(∑t,f t)^2=∑s,∑t,v*(f s*f t) := by rw [sq,Finset.sum_mul_sum];/-> ⊢ v * ∑ i, ∑ j, f i * f j = ∑ s, ∑ t, v * (f s * f t) -/ simp only [Finset.mul_sum]
lemma ss {n} {f g:Fin n→Fin n→ℝ} (h:∀s t,f s t=g s t) : ∑s,∑t,f s t=∑s,∑t,g s t := by simp only [h]
lemma trial (F:Facts) : Integrable (fun x=>ps x^2) ∧ ∃a b,HI (T ps) a ∧ HI (fun x=>(V x-(-23.9587))*ps x^2) b ∧ a+b<0 := by
 have o:=fun s t i=>w0 (ap F s t i)
 --> o : ∀ (s t : Fin 15600) (i : Fin 5), HI (W (ix ↑s ↑i) (ix ↑t ↑i)) (ov (ix ↑s ↑i) (ix ↑t ↑i))
 have a:=HI.sum .univ fun s=>HI.sum .univ fun t=>(m0 (o s t)).mul (cf s*cf t)
 --> a : HI (fun x => ∑ i, ∑ i_1, cf ↑i * cf ↑i_1 * ∏ i_2, W (ix ↑i ↑i_2) (ix ↑i_1 ↑i_2) (x i_2)) (∑ i, ∑ i_1, cf ↑i * cf ↑i_1 * ∏ i_2, ov (ix ↑i ↑i_2) (ix ↑i_1 ↑i_2))
 have b:=HI.sum .univ fun s=>HI.sum .univ fun t=>((mv (ap F s t)).sub ((m0 (o s t)).mul (-23.9587))).mul (cf s*cf t)
 --> b : HI (fun x => ∑ i, ∑ i_1, cf ↑i * cf ↑i_1 * ((∏ l, W (ix ↑i ↑l) (ix ↑i_1 ↑l) (x l)) * V x - -23.9587 * ∏ i_2, W (ix ↑i ↑i_2) (ix ↑i_1 ↑i_2) (x i_2))) (∑ i, ∑ i_1, cf ↑i * cf ↑i_1 * ((∏ l, ov (ix ↑i ↑l) (ix ↑i_1 ↑l)) * (∑ i_2, (∑ j ∈ Finset.range ↑i_2, er (ix ↑i ↑i_2) (ix ↑i_1 ↑i_2) (ix (↑i) j) (ix (↑i_1) j) - na (ix ↑i ↑i_2) (ix ↑i_1 ↑i_2)) + nr) - -23.9587 * ∏ i_2, ov (ix ↑i ↑i_2) (ix ↑i_1 ↑i_2)))
 have c:=HI.sum .univ fun s=>HI.sum .univ fun t=>(HI.sum .univ fun i=>(m1 (o s t) i (w1 (ap F s t i) (k1 (ap F s t i) _ (vec (ce (ix s i))) (vec (ce (ix t i)))))).mul (2*al (ix s i)*al (ix t i))).mul (cf s*cf t)
 simp only [pp] at a b c
 --> a : HI (fun x => ∑ x_1, ∑ x_2, cf ↑x_1 * cf ↑x_2 * (ph (↑x_1) x * ph (↑x_2) x)) …
 --> b : HI (fun x => ∑ x_1, ∑ x_2, cf ↑x_1 * cf ↑x_2 * (ph (↑x_1) x * ph (↑x_2) x * V x - -23.9587 * (ph (↑x_1) x * ph (↑x_2) x))) (∑ i, ∑ i_1, cf ↑i * cf ↑i_1 * (… - -23.9587 * ∏ l, ov (ix ↑i ↑l) (ix ↑i_1 ↑l)))
 refine ⟨(a.eq (fun x=>?_) rfl).1,_,_,c.eq (fun x=>?_) rfl,b.eq (fun x=>?_) rfl,?_⟩
 --> x : Fin 5 → Space  ⊢ ps x ^ 2 = ∑ x_1, ∑ x_2, cf ↑x_1 * cf ↑x_2 * (ph (↑x_1) x * ph (↑x_2) x)
 · rw [ps,sq,Finset.sum_mul_sum];/-> ⊢ ∑ i, ∑ j, cf ↑i * ph (↑i) x * (cf ↑j * ph (↑j) x) = … -/ exact ss fun s t=>by ring
 --> x : Fin 5 → Space
 --> ⊢ T ps x = ∑ x_1, ∑ x_2, cf ↑x_1 * cf ↑x_2 * ∑ x_3, 2 * al (ix ↑x_1 ↑x_3) * al (ix ↑x_2 ↑x_3) * (ph (↑x_1) x * ph (↑x_2) x * ∑ x_4, ((x x_3).ofLp x_4 - (vec (ce (ix ↑x_1 ↑x_3))).ofLp x_4) * ((x x_3).ofLp x_4 - (vec (ce (ix ↑x_2 ↑x_3))).ofLp x_4))
 · simp only [T,dps];rw [sqs];refine ss fun s t=>?_
   --> s t : Fin 15600
   --> ⊢ ∑ i, ∑ k, cf ↑s * (ph (↑s) x * (-al (ix ↑s ↑i) * (2 * ((x i).ofLp k - (vec (ce (ix ↑s ↑i))).ofLp k)))) * (cf ↑t * (ph (↑t) x * (-al (ix ↑t ↑i) * (2 * ((x i).ofLp k - (vec (ce (ix ↑t ↑i))).ofLp k))))) / 2 = cf ↑s * cf ↑t * ∑ x_1, 2 * al (ix ↑s ↑x_1) * al (ix ↑t ↑x_1) * (ph (↑s) x * ph (↑t) x * ∑ x_2, ((x x_1).ofLp x_2 - (vec (ce (ix ↑s ↑x_1))).ofLp x_2) * ((x x_1).ofLp x_2 - (vec (ce (ix ↑t ↑x_1))).ofLp x_2))
   simp only [Fin.sum_univ_five,Fin.sum_univ_three];ring
 --> x : X
 --> ⊢ (V x - -23.9587) * ps x ^ 2 = ∑ x_1, ∑ x_2, cf ↑x_1 * cf ↑x_2 * (ph (↑x_1) x * ph (↑x_2) x * V x - -23.9587 * (ph (↑x_1) x * ph (↑x_2) x))
 · rw [ps,sqv];/-> ⊢ ∑ s, ∑ t, (V x - -23.9587) * (cf ↑s * ph (↑s) x * (cf ↑t * ph (↑t) x)) = … -/ exact ss fun s t=>by ring
 · refine lt_of_eq_of_lt ?_ F.2.2.2.2.2.1
   simp only [Finset.sum_range (n:=15600),←Finset.sum_add_distrib];refine ss fun s t=>?_
   --> s t : Fin 15600  ⊢ (long)
   simp only [me,ki,Finset.sum_range (n:=5),Finset.sum_range (n:=3),Finset.prod_range,vec]
   simp only [Fin.sum_univ_five];ring
lemma pau (F:Facts) : Pauli 3 ps := by
 intro i j n e x
 --> i j : Fin 5;  n : i ≠ j;  e : ↑i < 3 ↔ ↑j < 3;  x : Fin 5 → Space
 --> ⊢ ps (x ∘ ⇑(Equiv.swap i j)) = -ps x
 have h:=(((F.2.2.2.2.1 i i.2 j j.2).resolve_left (by omega)).resolve_left (by omega)).resolve_left (by omega)
 --> h : ∀ t < 15600, sw (↑i) (↑j) t < 15600 ∧ sw (↑i) (↑j) (sw (↑i) (↑j) t) = t ∧ cf (sw (↑i) (↑j) t) = -cf t ∧ ∀ k < 5, ix (sw (↑i) (↑j) t) k = ix t (if k = ↑i then ↑j else if k = ↑j then ↑i else k)
 let p (t:Fin 15600):Fin 15600:=⟨sw i j t,(h t t.2).1⟩
 have v:Function.Involutive p:=fun t=>Fin.ext (h t t.2).2.1
 rw [ps,ps,←Finset.sum_neg_distrib];symm
 --> ⊢ ∑ x_1, -(cf ↑x_1 * ph (↑x_1) x) = ∑ t, cf ↑t * ph (↑t) (x ∘ ⇑(Equiv.swap i j))
 refine Fintype.sum_bijective p v.bijective _ _ fun t=>?_
 --> t : Fin 15600  ⊢ -(cf ↑t * ph (↑t) x) = cf ↑(p t) * ph (↑(p t)) (x ∘ ⇑(Equiv.swap i j))
 simp only [p];rw [(h t t.2).2.2.1,neg_mul,ph,ph,←Equiv.sum_comp (Equiv.swap i j)]
 --> ⊢ -(cf ↑t * rexp (∑ i_1, -al (ix ↑t ↑((Equiv.swap i j) i_1)) * ‖x ((Equiv.swap i j) i_1) - vec (ce (ix ↑t ↑((Equiv.swap i j) i_1)))‖ ^ 2)) = -(cf ↑t * rexp (∑ i_1, -al (ix (sw ↑i ↑j ↑t) ↑i_1) * ‖(x ∘ ⇑(Equiv.swap i j)) i_1 - vec (ce (ix (sw ↑i ↑j ↑t) ↑i_1))‖ ^ 2))
 congr 4;ext k
 --> k : Fin 5
 --> ⊢ -al (ix ↑t ↑((Equiv.swap i j) k)) * ‖x ((Equiv.swap i j) k) - vec (ce (ix ↑t ↑((Equiv.swap i j) k)))‖ ^ 2 = -al (ix (sw ↑i ↑j ↑t) ↑k) * ‖(x ∘ ⇑(Equiv.swap i j)) k - vec (ce (ix (sw ↑i ↑j ↑t) ↑k))‖ ^ 2
 have:ix (sw i j t) k=ix t (Equiv.swap i j k) := by
  rw [(h t t.2).2.2.2 k k.2,Equiv.swap_apply_def];simp only [Fin.val_inj];/-> ⊢ ix (↑t) (if k = i then ↑j else if k = j then ↑i else ↑k) = ix ↑t ↑(if k = i then j else if k = j then i else k) -/ split_ifs <;> rfl
 rw [this];/-> ⊢ … = -al (ix ↑t ↑((Equiv.swap i j) k)) * ‖(x ∘ ⇑(Equiv.swap i j)) k - vec (ce (ix ↑t ↑((Equiv.swap i j) k)))‖ ^ 2 -/ rfl
lemma dm (x:ℝ) : HasDerivAt (fun x:ℝ=>max x 0^2) (2*max x 0) x := …  -- left out, as it's much like another proof
lemma dg (a s) : HasDerivAt (gg a) (-2*(cc a*max (rr a-s) 0)) s :=
 ((((dm _).comp s ((hasDerivAt_id' s).const_sub (rr a))).const_mul (cc a)).const_add _).congr_deriv (by ring)
lemma cg (a) : ContDiff ℝ 1 (gg a) := contDiff_one_iff_deriv.2 ⟨fun s=>(dg a s).differentiableAt,by rw [funext fun s=>(dg a s).deriv];/-> ⊢ Continuous fun s => -2 * (cc a * max (rr a - s) 0) -/ fun_prop⟩
def R (e:ℝ) (a:ℕ) (y:Space) := √(‖y-vec (nu a)‖^2+e)
def fl (e:ℝ) (a:ℕ) (y:Space) : Space := (gg a (R e a y)/R e a y)•(y-vec (nu a))
lemma gpos (F:Facts) (a:Fin 4) (s) : 0≤gg a s := by
 obtain ⟨_,b,c⟩:=F.2.1 a a.2
 --> left✝ : 0 < rr ↑a;  b : 0 < cc ↑a;  c : cc ↑a * rr ↑a ^ 2 < zz ↑a
 exact add_nonneg (by linarith) (by positivity)
section
variable {e:ℝ} (h:0<e)
include h
lemma rp (a y) : 0<R e a y := by unfold R;positivity
lemma rl (a y) : ‖y-vec (nu a)‖≤R e a y := le_sqrt_of_sq_le (by linarith)
lemma cfl (a i k) : ContDiff ℝ 1 fun x:X=>fl e a (x i) k := by
 have r:ContDiff ℝ 1 fun x:X=>R e a (x i) := ((ContDiff.norm_sq ℝ (by fun_prop)).add contDiff_const).sqrt fun x=>by positivity
 exact (((cg a).comp r).div r fun x=>(rp h _ _).ne').mul (show ContDiff ℝ 1 fun x:X=>x i k-vec (nu a) k by fun_prop)
lemma dv (F:Facts) (a:Fin 4) (i x) : zz a/R e a (x i)-qq a (R e a (x i))≤(∑k,D (fun x=>fl e a (x i) k) i k x)/2 := by
 have p:=rp h a (x i)
 --> p : 0 < R e (↑a) (x i)
 have l:=rl h a (x i)
 --> l : ‖x i - vec (nu ↑a)‖ ≤ R e (↑a) (x i)
 set r:=R e a (x i) with hr
 --> ⊢ zz ↑a / r - qq (↑a) r ≤ (∑ k, D (fun x => (fl e (↑a) (x i)).ofLp k) i k x) / 2
 have d (k) : D (fun x=>fl e a (x i) k) i k x=gg a r/r-(2*cc a*max (rr a-r) 0+gg a r/r)*((x i-vec (nu a)) k^2/r^2) := by
  have u:HasDerivAt (fun t:ℝ=>R e a ((x+t•ee i k) i)) (2*(x i k-vec (nu a) k)/(2*r)) 0 := (((dn x _ i i k).add_const e).sqrt (by positivity)).congr_deriv (by simp [hr,R])
  have v:HasDerivAt (fun t:ℝ=>((x+t•ee i k) i-vec (nu a)) k) 1 0 := by simpa [ee] using (hasDerivAt_id (0:ℝ)).const_add (x i k)
  refine dl ((cfl h a i k).differentiable (by simp) x) (((((dg a _).comp 0 u).div u (rp h _ _).ne').mul v).congr_deriv ?_)
  simp [←hr];field_simp;/-> ⊢ ((x i).ofLp k - (vec (nu ↑a)).ofLp k) ^ 2 * (-(2 * cc ↑a * r * max (rr ↑a - r) 0) - gg (↑a) r) + r ^ 2 * gg (↑a) r = r ^ 2 * gg (↑a) r - ((x i).ofLp k - (vec (nu ↑a)).ofLp k) ^ 2 * (2 * cc ↑a * r * max (rr ↑a - r) 0 + gg (↑a) r) -/ ring
 obtain ⟨b,c,_⟩:=F.2.1 a a.2
 --> b : 0 < rr ↑a;  c : 0 < cc ↑a;  right✝ : cc ↑a * rr ↑a ^ 2 < zz ↑a
 have g:=gpos F a r
 --> g : 0 ≤ gg (↑a) r
 have q:zz a/r-qq a r=gg a r/r-cc a*max (rr a-r) 0 := by
  unfold qq gg
  --> ⊢ zz ↑a / r - cc ↑a * (2 * max (rr ↑a - r) 0 + rr ↑a ^ 2 / max r (rr ↑a)) = (zz ↑a - cc ↑a * rr ↑a ^ 2 + cc ↑a * max (rr ↑a - r) 0 ^ 2) / r - cc ↑a * max (rr ↑a - r) 0
  rcases le_total r (rr a) with k|k <;> simp [k] <;> field_simp <;> ring
 simp only [d,Finset.sum_sub_distrib,←Finset.mul_sum,←Finset.sum_div,←ns,q,Fin.sum_const,nsmul_eq_mul]
 --> ⊢ gg (↑a) r / r - cc ↑a * max (rr ↑a - r) 0 ≤ (↑3 * gg (↑a) r / r - (2 * cc ↑a * max (rr ↑a - r) 0 + gg (↑a) r / r) * (‖x i - vec (nu ↑a)‖ ^ 2 / r ^ 2)) / 2
 have:=mul_le_of_le_one_right (show 0≤2*cc a*max (rr a-r) 0+gg a r/r by positivity) (show ‖x i-vec (nu a)‖^2/r^2≤1 from (div_le_one (by positivity)).2 (by gcongr))
 --> this : (2 * cc ↑a * max (rr ↑a - r) 0 + gg (↑a) r / r) * (‖x i - vec (nu ↑a)‖ ^ 2 / r ^ 2) ≤ 2 * cc ↑a * max (rr ↑a - r) 0 + gg (↑a) r / r
 push_cast;rw [mul_div_assoc];/-> ⊢ … ≤ (3 * (gg (↑a) r / r) - …) / 2 -/ linarith
end
def fy (y:Space) := ff ‖y-vec (nu 0)‖
lemma cell (F:Facts) {e} (h:0<e) (y) : el≤uu (fy y)-(∑a:Fin 4,qq a (R e a y))-‖∑a:Fin 4,fl e a y‖^2/2 := by
 set r:=‖y-vec (nu 0)‖ with hr
 have r0:0≤r:=norm_nonneg _
 obtain ⟨j,a,b,c⟩:∃j:ℕ,j<500001 ∧ (j:ℝ)/50000≤r ∧ (j<500000→ r≤(j+1)/50000) := by
  by_cases k:10≤r
  --> k : 10 ≤ r
  · exact ⟨500000,by norm_num,by push_cast;linarith,by simp⟩
  --> k : ¬10 ≤ r
  have z:0≤r*50000:=by positivity
  exact ⟨⌊r*50000⌋₊,(Nat.floor_lt z).2 (by push_cast;linarith),by linarith [Nat.floor_le z],fun _=>by linarith [Nat.lt_floor_add_one (r*50000)]⟩
 have l (n) : low n j≤R e n y := by
  refine le_trans ?_ (rl h n y)
  --> ⊢ low n j ≤ ‖y - vec (nu n)‖
  have d:ds n=‖vec (nu n)-vec (nu 0)‖ := by rw [ds,←dde,norm_sub_rev];/-> ⊢ (if n = 0 then 0 else ‖vec (nu n) - vec (nu 0)‖) = ‖vec (nu n) - vec (nu 0)‖ -/ split_ifs with k <;> simp [k]
  have t:=abs_le.1 (abs_norm_sub_norm_le (y-vec (nu 0)) (vec (nu n)-vec (nu 0)))
  --> t : -‖y - vec (nu 0) - (vec (nu n) - vec (nu 0))‖ ≤ ‖y - vec (nu 0)‖ - ‖vec (nu n) - vec (nu 0)‖ ∧ ‖y - vec (nu 0)‖ - ‖vec (nu n) - vec (nu 0)‖ ≤ ‖y - vec (nu 0) - (vec (nu n) - vec (nu 0))‖
  rw [sub_sub_sub_cancel_right,←d,←hr] at t
  --> t : -‖y - vec (nu n)‖ ≤ r - ds n ∧ r - ds n ≤ ‖y - vec (nu n)‖
  refine max_le (by linarith) ?_
  --> ⊢ (if j < 500000 then ds n - (↑j + 1) / 50000 else 0) ≤ ‖y - vec (nu n)‖
  split_ifs with k
  --> k : j < 500000  ⊢ ds n - (↑j + 1) / 50000 ≤ ‖y - vec (nu n)‖
  · linarith [c k]
  --> k : ¬j < 500000  ⊢ 0 ≤ ‖y - vec (nu n)‖
  · positivity
 refine (F.2.2.1 j a).trans ?_
 --> ⊢ uu (if j < 500000 then ff ((↑j + 1) / 50000) else 0) - ∑ a ∈ Finset.range 4, qq a (low a j) - (∑ a ∈ Finset.range 4, gg a (low a j)) ^ 2 / 2 ≤ …
 simp only [Finset.sum_range]
 --> ⊢ … - ∑ i, qq (↑i) (low (↑i) j) - (∑ i, gg (↑i) (low (↑i) j)) ^ 2 / 2 ≤ …
 refine sub_le_sub (sub_le_sub ?_ (Finset.sum_le_sum fun n _=>?_)) ?_
 --> ⊢ uu (if j < 500000 then ff ((↑j + 1) / 50000) else 0) ≤ uu (fy y)
 · have o:fy y≤1 := div_le_one_of_le₀ (le_sqrt_of_sq_le (by simp;positivity)) (sqrt_nonneg _)
   have m (g) (k:g≤fy y) : uu g≤uu (fy y) := mul_le_mul_of_nonneg_left (by nlinarith [F.1.2]) F.1.1.le
   apply m;unfold fy ff;split_ifs with k
   --> k : j < 500000
   --> ⊢ 1 / √(1 + pa 0 ^ 2 * ((↑j + 1) / 50000) ^ 2) ≤ 1 / √(1 + pa 0 ^ 2 * ‖y - vec (nu 0)‖ ^ 2)
   · have:=c k;/-> this : r ≤ (↑j + 1) / 50000 -/ gcongr
   --> k : ¬j < 500000  ⊢ 0 ≤ 1 / √(1 + pa 0 ^ 2 * ‖y - vec (nu 0)‖ ^ 2)
   · positivity
 --> n : Fin 4;  x✝ : n ∈ Finset.univ  ⊢ qq (↑n) (R e (↑n) y) ≤ qq (↑n) (low (↑n) j)
 · obtain ⟨p,q,_⟩:=F.2.1 n n.2
   --> p : 0 < rr ↑n;  q : 0 < cc ↑n;  right✝ : cc ↑n * rr ↑n ^ 2 < zz ↑n
   have:=l n;unfold qq;/-> this : low (↑n) j ≤ R e (↑n) y  ⊢ cc ↑n * (2 * max (rr ↑n - R e (↑n) y) 0 + rr ↑n ^ 2 / max (R e (↑n) y) (rr ↑n)) ≤ cc ↑n * (2 * max (rr ↑n - low (↑n) j) 0 + rr ↑n ^ 2 / max (low (↑n) j) (rr ↑n)) -/ gcongr
 --> ⊢ ‖∑ a, fl e (↑a) y‖ ^ 2 / 2 ≤ (∑ i, gg (↑i) (low (↑i) j)) ^ 2 / 2
 · gcongr;refine norm_sum_le_of_le _ fun n _=>?_
   --> n : Fin 4;  x✝ : n ∈ Finset.univ  ⊢ ‖fl e (↑n) y‖ ≤ gg (↑n) (low (↑n) j)
   obtain ⟨p,q,_⟩:=F.2.1 n n.2
   --> p : 0 < rr ↑n;  q : 0 < cc ↑n;  right✝ : cc ↑n * rr ↑n ^ 2 < zz ↑n
   have z:=rp h n y
   --> z : 0 < R e (↑n) y
   have g:=div_nonneg (gpos F n (R e n y)) z.le
   --> g : 0 ≤ gg (↑n) (R e (↑n) y) / R e (↑n) y
   rw [fl,norm_smul,norm_of_nonneg g]
   --> ⊢ gg (↑n) (R e (↑n) y) / R e (↑n) y * ‖y - vec (nu ↑n)‖ ≤ gg (↑n) (low (↑n) j)
   refine (mul_le_mul_of_nonneg_left (rl h n y) g).trans ?_
   --> ⊢ gg (↑n) (R e (↑n) y) / R e (↑n) y * R e (↑n) y ≤ gg (↑n) (low (↑n) j)
   rw [div_mul_cancel₀ _ z.ne'];have:=l n;unfold gg;/-> this : low (↑n) j ≤ R e (↑n) y  ⊢ zz ↑n - cc ↑n * rr ↑n ^ 2 + cc ↑n * max (rr ↑n - R e (↑n) y) 0 ^ 2 ≤ zz ↑n - cc ↑n * rr ↑n ^ 2 + cc ↑n * max (rr ↑n - low (↑n) j) 0 ^ 2 -/ gcongr
lemma pair (x y:Space) (n:x≠y) : pa 0*(ff ‖x‖*ff ‖y‖)≤1/‖x-y‖ := by
 have p:=norm_sub_pos_iff.2 n
 --> p : 0 < ‖x - y‖
 rw [ff,ff,one_div_mul_one_div,mul_one_div,div_le_div_iff₀ (by positivity) p,one_mul,←sqrt_mul (by positivity)]
 --> ⊢ pa 0 * ‖x - y‖ ≤ √((1 + pa 0 ^ 2 * ‖x‖ ^ 2) * (1 + pa 0 ^ 2 * ‖y‖ ^ 2))
 apply le_sqrt_of_sq_le
 --> ⊢ (pa 0 * ‖x - y‖) ^ 2 ≤ (1 + pa 0 ^ 2 * ‖x‖ ^ 2) * (1 + pa 0 ^ 2 * ‖y‖ ^ 2)
 have:pa 0^2*‖x-y‖^2≤pa 0^2*(‖x‖+‖y‖)^2 := by gcongr;/-> ⊢ ‖x - y‖ ≤ ‖x‖ + ‖y‖ -/ exact norm_sub_le _ _
 nlinarith [sq_nonneg (1-pa 0^2*‖x‖*‖y‖)]
lemma ane (i:Fin 5) (A:Space) : ∀ᵐx:X,x i≠A := Measure.ae_eval_ne _ _ _
lemma ane2 (i j:Fin 5) : ∀ᵐx:X,j < i→x i≠x j := by
 refine eventually_imp_distrib_left.2 fun n=>?_
 --> n : j < i  ⊢ ∀ᵐ (x : X), x i ≠ x j
 let L:X→ₗ[ℝ]Space:=LinearMap.proj (R:=ℝ) (φ:=fun _:Fin 5=>Space) i-LinearMap.proj j
 have:=Measure.addHaar_submodule volume L.ker (fun h=>by
  --> h : L.ker = ⊤  ⊢ False
  have:ee i 0∈L.ker:=by rw [h];/-> ⊢ ee i 0 ∈ ⊤ -/ trivial
  simp [L,ee,n.ne] at this)
 --> this : volume ↑L.ker = 0
 filter_upwards [measure_eq_zero_iff_ae_notMem.1 this] with x h
 --> x : X;  h : x ∉ ↑L.ker
 simpa [L,sub_eq_zero] using h
lemma rep (F:Facts) (x:X) (h:∀i j,j < i→x i≠x j) : (∑i,uu (fy (x i)))-pa 0/2*pa 1^2≤∑i,∑j∈Finset.Iio i,1/‖x i-x j‖ := by
 refine le_trans (b:=∑i,∑j∈Finset.Iio i,pa 0*(fy (x i)*fy (x j))) ?_ (Finset.sum_le_sum fun i _=>Finset.sum_le_sum fun j k=>?_)
 --> ⊢ ∑ i, uu (fy (x i)) - pa 0 / 2 * pa 1 ^ 2 ≤ ∑ i, ∑ j < i, pa 0 * (fy (x i) * fy (x j))
 · have:=mul_nonneg F.1.1.le (sq_nonneg (∑i,fy (x i)-pa 1))
   --> this : 0 ≤ pa 0 * (∑ i, fy (x i) - pa 1) ^ 2
   simp only [←Finset.filter_gt_eq_Iio,Finset.sum_filter,Fin.sum_univ_five] at this ⊢
   --> this : 0 ≤ pa 0 * (fy (x 0) + fy (x 1) + fy (x 2) + fy (x 3) + fy (x 4) - pa 1) ^ 2  ⊢ (long)
   simp [uu];linarith
 --> i : Fin 5;  x✝ : i ∈ Finset.univ;  j : Fin 5;  k : j ∈ Finset.Iio i
 --> ⊢ pa 0 * (fy (x i) * fy (x j)) ≤ 1 / ‖x i - x j‖
 · simpa [fy] using pair (x i-vec (nu 0)) (x j-vec (nu 0)) (by simpa using h i j (by simpa using k))
lemma ibp {f g:X→ℝ} (s:Sm f) (h:HasCompactSupport f) (c:ContDiff ℝ 1 g) (i k) : HI (fun x=>D g i k x*f x^2+g x*(2*f x*D f i k x)) 0 := by
 have c0:=s.continuous
 --> c0 : Continuous f
 have c1:=s.c i k
 --> c1 : Continuous (D f i k)
 have c2:=c.continuous
 --> c2 : Continuous g
 have c3:Continuous (D g i k):=(c.continuous_fderiv (by simp)).clm_apply continuous_const
 have d (x) : fderiv ℝ (fun x=>f x^2) x (ee i k)=2*f x*D f i k x := by rw [((s.d x).hasFDerivAt.pow 2).fderiv];/-> ⊢ ((2 • f x ^ (2 - 1)) • fderiv ℝ f x) (ee i k) = 2 * f x * D f i k x -/ simp [D]
 have a:Integrable fun x=>D g i k x*f x^2:=ic h (by fun_prop) fun x a _=>by simp [a]
 have b:Integrable fun x=>g x*(2*f x*D f i k x):=ic h (by fun_prop) fun x a _=>by simp [a]
 have e:=integral_mul_fderiv_eq_neg_fderiv_mul_of_integrable (f:=g) (g:=fun x=>f x^2) (v:=ee i k) a (by simpa only [d] using b) (ic h (by fun_prop) fun x a _=>by simp [a]) (fun x _=>c.differentiable (by simp) x) fun x _=>(s.d x).pow 2
 --> e : ∫ (x : X), g x * (fderiv ℝ (fun x => f x ^ 2) x) (ee i k) ∂volume = -∫ (x : X), (fderiv ℝ g x) (ee i k) * f x ^ 2 ∂volume
 simp only [d] at e
 --> e : ∫ (x : X), g x * (2 * f x * D f i k x) ∂volume = -∫ (x : X), (fderiv ℝ g x) (ee i k) * f x ^ 2 ∂volume
 exact ⟨a.add b,by rw [integral_add a b,e];/-> ⊢ (∫ (a : X), D g i k a * f a ^ 2) + -∫ (x : X), (fderiv ℝ g x) (ee i k) * f x ^ 2 ∂volume = 0 -/ simp [D]⟩
lemma lower (F:Facts) {f} (st:SS.IsState f) : -47.646≤SS.energy f := by
 obtain ⟨s,h,_,n⟩:=st
 --> s : ContDiff ℝ (↑⊤) f;  h : HasCompactSupport f;  left✝ : SS.Allowed f
 --> n : ∫ (x : Fin 5 → Space), f x ^ 2 = 1
 have c0:=s.continuous
 --> c0 : Continuous f
 let e (n:ℕ):ℝ:=1/(n+1)
 have p (n):0<e n:=by positivity
 let w (n) (i:Fin 5) (a:Fin 4) (x:X):=(1/‖x i-vec (nu a)‖-1/R (e n) a (x i))*f x^2
 have k (i a) : (∀n,Integrable (w n i a)) ∧ Tendsto (fun n=>∫x,w n i a x) atTop (𝓝 (∫x:X,(0:ℝ))) := by
  have I:=loc s h (m1 (fun l=>w0 (ap F 0 0 l)) i (w1 (ap F 0 0 i) (c1 (ap F 0 0 i) _ (vec (nu a))))).1 (by unfold W G;fun_prop) fun _=>by unfold W G;/-> x✝ : X  ⊢ ∏ i, rexp (-al (ix ↑0 ↑i) * ‖x✝ i - vec (ce (ix ↑0 ↑i))‖ ^ 2) * rexp (-al (ix ↑0 ↑i) * ‖x✝ i - vec (ce (ix ↑0 ↑i))‖ ^ 2) ≠ 0 -/ positivity
  --> I : Integrable (fun x => 1 / ‖x i - vec (nu ↑a)‖ * f x ^ 2) volume
  have m (n):AEStronglyMeasurable (w n i a):=Measurable.aestronglyMeasurable (by unfold w R;/-> n : ℕ  ⊢ Measurable fun x => (1 / ‖x i - vec (nu ↑a)‖ - 1 / √(‖x i - vec (nu ↑a)‖ ^ 2 + e n)) * f x ^ 2 -/ fun_prop)
  have b (n):∀ᵐx:X,‖w n i a x‖≤1/‖x i-vec (nu a)‖*f x^2 := by
   filter_upwards [ane i (vec (nu a))] with x z
   --> x : X;  z : x i ≠ vec (nu ↑a)
   rw [norm_of_nonneg (mul_nonneg (sub_nonneg.2 (one_div_le_one_div_of_le (norm_sub_pos_iff.2 z) (rl (p n) _ _))) (sq_nonneg _))]
   --> ⊢ (1 / ‖x i - vec (nu ↑a)‖ - 1 / R (e n) (↑a) (x i)) * f x ^ 2 ≤ 1 / ‖x i - vec (nu ↑a)‖ * f x ^ 2
   exact mul_le_mul_of_nonneg_right (sub_le_self _ (by unfold R;positivity)) (sq_nonneg _)
  refine ⟨fun n=>I.mono' (m n) (b n),tendsto_integral_of_dominated_convergence _ m I b ?_⟩
  --> ⊢ ∀ᵐ (a_1 : X), Tendsto (fun n => w n i a a_1) atTop (𝓝 0)
  filter_upwards [ane i (vec (nu a))] with x z
  --> x : X;  z : x i ≠ vec (nu ↑a)  ⊢ Tendsto (fun n => w n i a x) atTop (𝓝 0)
  have:=((((tendsto_one_div_add_atTop_nhds_zero_nat (𝕜:=ℝ)).const_add (‖x i-vec (nu a)‖^2)).sqrt.inv₀ (by simpa [sub_eq_zero] using z)).const_sub (1/‖x i-vec (nu a)‖)).mul_const (f x^2)
  --> this : Tendsto (fun x_1 => (1 / ‖x i - vec (nu ↑a)‖ - (√(‖x i - vec (nu ↑a)‖ ^ 2 + 1 / (↑x_1 + 1)))⁻¹) * f x ^ 2) atTop (𝓝 ((1 / ‖x i - vec (nu ↑a)‖ - (√(‖x i - vec (nu ↑a)‖ ^ 2 + 0))⁻¹) * f x ^ 2))
  simpa [w,R,e] using this
 have t:=(tendsto_finset_sum .univ fun i _=>tendsto_finset_sum .univ fun a _=>(k i a).2.const_mul (zz a)).const_add (SS.energy f)
 --> t : Tendsto (fun x => SS.energy f + ∑ c, ∑ c_1, zz ↑c_1 * ∫ (x_1 : X), w x c c_1 x_1) atTop (𝓝 (SS.energy f + ∑ c, ∑ c, zz ↑c * ∫ (x : X), 0))
 simp only [integral_zero,mul_zero,Finset.sum_const_zero,add_zero] at t
 --> t : Tendsto (fun x => SS.energy f + ∑ c, ∑ c_1, zz ↑c_1 * ∫ (x_1 : X), w x c c_1 x_1) atTop (𝓝 (SS.energy f))
 refine ge_of_tendsto' t fun m=>?_
 --> m : ℕ  ⊢ -47.646 ≤ SS.energy f + ∑ c, ∑ c_1, zz ↑c_1 * ∫ (x : X), w m c c_1 x
 have A:=(en F s h).add (HI.sum .univ fun i=>HI.sum .univ fun a=>HI.mul ⟨(k i a).1 m,rfl⟩ (zz a))
 --> A : HI (fun x => T f x + V x * f x ^ 2 + ∑ i, ∑ i_1, zz ↑i_1 * w m i i_1 x) (SS.energy f + ∑ i, ∑ i_1, zz ↑i_1 * ∫ (x : X), w m i i_1 x)
 have B:=((HI.of n one_pos).mul (-47.646)).sub ((HI.sum .univ fun i=>HI.sum .univ fun a:Fin 4=>HI.sum .univ fun k=>ibp s h (cfl (p m) a i k) i k).mul (1/2))
 --> B : HI (fun x => -47.646 * f x ^ 2 - 1 / 2 * ∑ i, ∑ i_1, ∑ i_2, (D (fun x => (fl (e m) (↑i_1) (x i)).ofLp i_2) i i_2 x * f x ^ 2 + (fl (e m) (↑i_1) (x i)).ofLp i_2 * (2 * f x * D f i i_2 x))) (-47.646 * 1 - 1 / 2 * ∑ i, ∑ i, ∑ i, 0)
 have C:=integral_mono_ae B.1 A.1 (by
  --> ⊢ (fun x => -47.646 * f x ^ 2 - 1 / 2 * ∑ i, ∑ i_1, ∑ i_2, (D (fun x => (fl (e m) (↑i_1) (x i)).ofLp i_2) i i_2 x * f x ^ 2 + (fl (e m) (↑i_1) (x i)).ofLp i_2 * (2 * f x * D f i i_2 x))) ≤ᵐ[volume] fun x => T f x + V x * f x ^ 2 + ∑ i, ∑ i_1, zz ↑i_1 * w m i i_1 x
  filter_upwards [ae_all_iff.2 fun i=>ae_all_iff.2 (ane2 i)] with x z
  --> x : Fin 5 → Space;  z : ∀ (i i_1 : Fin 5), i_1 < i → x i ≠ x i_1
  --> ⊢ -47.646 * f x ^ 2 - 1 / 2 * ∑ i, ∑ i_1, ∑ i_2, (D (fun x => (fl (e m) (↑i_1) (x i)).ofLp i_2) i i_2 x * f x ^ 2 + (fl (e m) (↑i_1) (x i)).ofLp i_2 * (2 * f x * D f i i_2 x)) ≤ T f x + V x * f x ^ 2 + ∑ i, ∑ i_1, zz ↑i_1 * w m i i_1 x
  have a:=mul_le_mul_of_nonneg_right (rep F x z) (sq_nonneg (f x))
  --> a : (∑ i, uu (fy (x i)) - pa 0 / 2 * pa 1 ^ 2) * f x ^ 2 ≤ (∑ i, ∑ j < i, 1 / ‖x i - x j‖) * f x ^ 2
  have b:=Finset.sum_le_sum (s:=.univ) fun i _=>mul_le_mul_of_nonneg_right (add_le_add (cell F (p m) (x i)) (Finset.sum_le_sum (s:=.univ) fun a _=>dv (p m) F a i x)) (sq_nonneg (f x))
  --> b : ∑ i, (el + ∑ i_1, (zz ↑i_1 / R (e m) (↑i_1) (x i) - qq (↑i_1) (R (e m) (↑i_1) (x i)))) * f x ^ 2 ≤ ∑ i, (uu (fy (x i)) - ∑ a, qq (↑a) (R (e m) (↑a) (x i)) - ‖∑ a, fl (e m) (↑a) (x i)‖ ^ 2 / 2 + ∑ i_1, (∑ k, D (fun x => (fl (e m) (↑i_1) (x i)).ofLp k) i k x) / 2) * f x ^ 2
  have c:0≤∑i,∑k,(D f i k x+(∑a:Fin 4,fl (e m) a (x i) k)*f x)^2:=by positivity
  simp only [T,V,w,el,ns,Fin.sum_univ_five,Fin.sum_univ_four,Fin.sum_univ_three,PiLp.add_apply] at a b c ⊢
  --> a : (uu (fy (x 0)) + uu (fy (x 1)) + uu (fy (x 2)) + uu (fy (x 3)) + uu (fy (x 4)) - pa 0 / 2 * pa 1 ^ 2) * f x ^ 2 ≤ (∑ j < 0, 1 / ‖x 0 - x j‖ + ∑ j < 1, 1 / ‖x 1 - x j‖ + ∑ j < 2, 1 / ‖x 2 - x j‖ + ∑ j < 3, 1 / ‖x 3 - x j‖ + ∑ j < 4, 1 / ‖x 4 - x j‖) * f x ^ 2
  --> ⊢ (long)
  linear_combination a+b+c/2)
 --> C : ∫ (x : Fin 5 → Space), -47.646 * f x ^ 2 - 1 / 2 * ∑ i, ∑ i_1, ∑ i_2, (D (fun x => (fl (e m) (↑i_1) (x i)).ofLp i_2) i i_2 x * f x ^ 2 + (fl (e m) (↑i_1) (x i)).ofLp i_2 * (2 * f x * D f i i_2 x)) ≤ ∫ (x : Fin 5 → Space), T f x + V x * f x ^ 2 + ∑ i, ∑ i_1, zz ↑i_1 * w m i i_1 x
 rw [A.2,B.2] at C
 --> C : -47.646 * 1 - 1 / 2 * ∑ i, ∑ i, ∑ i, 0 ≤ SS.energy f + ∑ i, ∑ i_1, zz ↑i_1 * ∫ (x : X), w m i i_1 x
 simpa using C
lemma vari (F:Facts) {U} (c:Claim U) {f} (s:Sm f) (h:HasCompactSupport f) (p:Pauli 3 f) : 0≤∫x,T f x+(V x-U)*f x^2 := by
 have I:Integrable fun x=>f x^2:=ic h (s.continuous.pow 2) fun x a _=>by simp [a]
 rcases (show 0≤∫x,f x^2 from integral_nonneg fun x=>sq_nonneg (f x)).eq_or_lt with z|z
 --> z : 0 = ∫ (x : X), f x ^ 2
 · apply integral_nonneg_of_ae
   --> ⊢ 0 ≤ᵐ[volume] fun x => T f x + (V x - U) * f x ^ 2
   filter_upwards [(integral_eq_zero_iff_of_nonneg (fun x=>sq_nonneg (f x)) I).1 z.symm] with x a
   --> x : X;  a : f x ^ 2 = 0 x  ⊢ 0 x ≤ T f x + (V x - U) * f x ^ 2
   simp only [a,Pi.zero_apply,mul_zero,T];/-> ⊢ 0 ≤ ∑ i, ∑ k, D f i k x ^ 2 / 2 + 0 -/ positivity
 --> z : 0 < ∫ (x : X), f x ^ 2
 obtain ⟨a,a0,n⟩:∃a:ℝ,0<a ∧ ∫x,(a*f x)^2=1 := ⟨√(∫x,f x^2)⁻¹,by positivity,by simp only [mul_pow,integral_const_mul];/-> ⊢ √(∫ (x : X), f x ^ 2)⁻¹ ^ 2 * ∫ (a : X), f a ^ 2 = 1 -/ rw [sq_sqrt (by positivity),inv_mul_cancel₀ z.ne']⟩
 have st:SS.IsState fun x=>a*f x:=⟨contDiff_const.mul s,h.mul_left,fun i j u v x=>by simp only [p i j u v x,mul_neg],n⟩
 have l:U≤SS.energy _:=le_trans c (csInf_le ⟨-47.646,by rintro _ ⟨g,k,rfl⟩;exact lower F k⟩ ⟨_,st,rfl⟩)
 --> l : U ≤ SS.energy fun x => a * f x
 rw [((((en F st.1 st.2.1).sub ((HI.of n one_pos).mul U)).mul (a^2)⁻¹).eq (g:=fun x=>T f x+(V x-U)*f x^2) (fun x=>?_) rfl).2]
 --> ⊢ 0 ≤ (a ^ 2)⁻¹ * ((SS.energy fun x => a * f x) - U * 1)
 · exact mul_nonneg (by positivity) (by linarith)
 --> x : X
 --> ⊢ T f x + (V x - U) * f x ^ 2 = (a ^ 2)⁻¹ * (T (fun x => a * f x) x + V x * (a * f x) ^ 2 - U * (a * f x) ^ 2)
 have:T (fun x=>a*f x) x=a^2*T f x:=by simp [T,D,fderiv_const_mul (s.d x),mul_pow,Finset.mul_sum,mul_div_assoc]
 rw [this];field_simp;/-> ⊢ T f x + (V x - U) * f x ^ 2 = T f x + V x * f x ^ 2 - U * f x ^ 2 -/ ring
lemma cut (F:Facts) {U} (c:Claim U) {f} (s:Sm f) (p:Pauli 3 f) (I:Integrable fun x=>f x^2) (J:Integrable (T f)) (L:Integrable fun x=>(V x-U)*f x^2) : 0≤∫x,T f x+(V x-U)*f x^2 := by
 obtain ⟨g,gs,gc,g0,gb,gy⟩:∃g,Sm g ∧ HasCompactSupport g ∧ g 0=1 ∧ (∀x,g x^2≤1) ∧ ∀(x:X) (σ:Equiv.Perm (Fin 5)),g (x∘σ)=g x := by
  let b:ContDiffBump (0:Space):=⟨1,2,one_pos,one_lt_two⟩
  refine ⟨fun x=>∏i,b (x i),contDiff_prod fun i _=>b.contDiff.comp (by fun_prop),HasCompactSupport.intro (isCompact_univ_pi fun _=>b.hasCompactSupport) fun x n=>?_,?_,fun x=>pow_le_one₀ (Finset.prod_nonneg fun _ _=>b.nonneg) (Finset.prod_le_one (fun _ _=>b.nonneg) fun _ _=>b.le_one),fun x σ=>Equiv.prod_comp σ fun i=>b (x i)⟩
  --> x : X;  n : x ∉ Set.univ.pi fun x => tsupport ↑b  ⊢ ∏ i, ↑b (x i) = 0
  · obtain ⟨i,h⟩:=not_forall.1 (mt Set.mem_univ_pi.2 n)
    --> i : Fin 5;  h : x i ∉ tsupport ↑b
    exact Finset.prod_eq_zero (Finset.mem_univ i) (image_eq_zero_of_notMem_tsupport h)
  --> ⊢ (fun x => ∏ i, ↑b (x i)) 0 = 1
  · simp [b.one_of_mem_closedBall (Metric.mem_closedBall_self zero_le_one)]
 have bd (i k):∃C,∀x,‖D g i k x‖≤C:=(gs.c i k).bounded_above_of_compact_support (gc.fderiv_apply ℝ _)
 choose C hC using bd
 --> C : Fin 5 → Fin 3 → ℝ;  hC : ∀ (i : Fin 5) (k : Fin 3) (x : X), ‖D g i k x‖ ≤ C i k
 let H (t:ℝ) (x:X):=(∑i,∑k,(g (t•x)*D f i k x+f x*(t*D g i k (t•x)))^2/2)+g (t•x)^2*((V x-U)*f x^2)
 have c0:=s.continuous
 --> c0 : Continuous f
 have c1:=s.c
 --> c1 : ∀ (i : Fin 5) (k : Fin 3), Continuous (D f i k)
 have c2:=gs.continuous
 --> c2 : Continuous g
 have c3:=gs.c
 --> c3 : ∀ (i : Fin 5) (k : Fin 3), Continuous (D g i k)
 have ct:ContinuousAt (fun t=>∫x,H t x) 0 := by
  refine continuousAt_of_dominated (bound:=fun x=>2*T f x+(∑i,∑k,C i k^2)*f x^2+‖(V x-U)*f x^2‖) (.of_forall fun t=>AEStronglyMeasurable.add (Continuous.aestronglyMeasurable (by fun_prop)) (AEStronglyMeasurable.mul (Continuous.aestronglyMeasurable (by fun_prop)) L.1)) ?_ (((J.const_mul 2).add (I.const_mul _)).add L.norm) (.of_forall fun x=>Continuous.continuousAt (by unfold H;/-> x : X  ⊢ Continuous fun x_1 => ∑ i, ∑ k, (g (x_1 • x) * D f i k x + f x * (x_1 * D g i k (x_1 • x))) ^ 2 / 2 + g (x_1 • x) ^ 2 * ((V x - U) * f x ^ 2) -/ fun_prop))
  --> ⊢ ∀ᶠ (x : ℝ) in 𝓝 0, ∀ᵐ (a : X), ‖H x a‖ ≤ 2 * T f a + (∑ i, ∑ k, C i k ^ 2) * f a ^ 2 + ‖(V a - U) * f a ^ 2‖
  filter_upwards [Ioo_mem_nhds (show (-1:ℝ)<0 by norm_num) one_pos] with t ht
  --> t : ℝ;  ht : t ∈ Set.Ioo (-1) 1
  --> ⊢ ∀ᵐ (a : X), ‖H t a‖ ≤ 2 * T f a + (∑ i, ∑ k, C i k ^ 2) * f a ^ 2 + ‖(V a - U) * f a ^ 2‖
  refine .of_forall fun x=>norm_add_le_of_le ?_ ?_
  --> x : X
  --> ⊢ ‖∑ i, ∑ k, (g (t • x) * D f i k x + f x * (t * D g i k (t • x))) ^ 2 / 2‖ ≤ 2 * T f x + (∑ i, ∑ k, C i k ^ 2) * f x ^ 2
  · rw [norm_of_nonneg (by positivity)]
    --> ⊢ ∑ i, ∑ k, (g (t • x) * D f i k x + f x * (t * D g i k (t • x))) ^ 2 / 2 ≤ 2 * T f x + (∑ i, ∑ k, C i k ^ 2) * f x ^ 2
    simp only [T,Finset.mul_sum,Finset.sum_mul,←Finset.sum_add_distrib]
    --> ⊢ … ≤ ∑ x_1, ∑ x_2, (2 * (D f x_1 x_2 x ^ 2 / 2) + C x_1 x_2 ^ 2 * f x ^ 2)
    refine Finset.sum_le_sum fun i _=>Finset.sum_le_sum fun k _=>?_
    --> i : Fin 5;  x✝¹ : i ∈ Finset.univ;  k : Fin 3;  x✝ : k ∈ Finset.univ
    --> ⊢ (g (t • x) * D f i k x + f x * (t * D g i k (t • x))) ^ 2 / 2 ≤ 2 * (D f i k x ^ 2 / 2) + C i k ^ 2 * f x ^ 2
    have a:=abs_le.1 (hC i k (t•x))
    --> a : -C i k ≤ D g i k (t • x) ∧ D g i k (t • x) ≤ C i k
    have b:t^2*D g i k (t•x)^2≤C i k^2:=(mul_le_of_le_one_left (sq_nonneg _) (by nlinarith [ht.1,ht.2])).trans (sq_le_sq' a.1 a.2)
    linarith [mul_le_mul_of_nonneg_right b (sq_nonneg (f x)),mul_le_mul_of_nonneg_right (gb (t•x)) (sq_nonneg (D f i k x)),sq_nonneg (g (t•x)*D f i k x-f x*(t*D g i k (t•x)))]
  --> x : X  ⊢ ‖g (t • x) ^ 2 * ((V x - U) * f x ^ 2)‖ ≤ ‖(V x - U) * f x ^ 2‖
  · rw [norm_mul,norm_of_nonneg (sq_nonneg _)];/-> ⊢ g (t • x) ^ 2 * ‖(V x - U) * f x ^ 2‖ ≤ ‖(V x - U) * f x ^ 2‖ -/ exact mul_le_of_le_one_left (norm_nonneg _) (gb _)
 suffices 0≤∫x,H 0 x by simpa [H,g0,T] using this
 refine ge_of_tendsto (ct.tendsto.mono_left (nhdsWithin_le_nhds (s:={0}ᶜ))) (eventually_nhdsWithin_of_forall fun t ht=>?_)
 --> t : ℝ;  ht : t ∈ {0}ᶜ  ⊢ 0 ≤ ∫ (x : X), H t x
 refine (vari F c (f:=fun x=>g (t•x)*f x) ((ContDiff.comp gs (by fun_prop)).mul s) (gc.comp_smul (c:=t) ht).mul_right fun i j u v x=>?_).trans_eq ?_
 --> i j : Fin 5;  u : i ≠ j;  v : ↑i < 3 ↔ ↑j < 3;  x : Fin 5 → Space
 --> ⊢ (fun x => g (t • x) * f x) (x ∘ ⇑(Equiv.swap i j)) = -(fun x => g (t • x) * f x) x
 · dsimp only;rw [p i j u v x,mul_neg,←gy (t•x) (Equiv.swap i j)];/-> ⊢ -(g (t • x ∘ ⇑(Equiv.swap i j)) * f x) = -(g ((t • x) ∘ ⇑(Equiv.swap i j)) * f x) -/ rfl
 --> ⊢ ∫ (x : X), T (fun x => g (t • x) * f x) x + (V x - U) * (g (t • x) * f x) ^ 2 = ∫ (x : X), H t x
 congr 1;ext x
 --> x : X  ⊢ T (fun x => g (t • x) * f x) x + (V x - U) * (g (t • x) * f x) ^ 2 = H t x
 have d:HasFDerivAt (fun x=>g (t•x)*f x) _ x:=((gs.d _).hasFDerivAt.comp x ((hasFDerivAt_id (𝕜:=ℝ) x).const_smul t)).mul (s.d x).hasFDerivAt
 --> d : HasFDerivAt (fun x => g (t • x) * f x) ((g ∘ (t • id)) x • fderiv ℝ f x + f x • fderiv ℝ g ((t • id) x) ∘SL (t • ContinuousLinearMap.id ℝ X)) x
 simp [H,T,D,d.fderiv];/-> ⊢ (V x - U) * (g (t • x) * f x) ^ 2 = g (t • x) ^ 2 * ((V x - U) * f x ^ 2) -/ ring
theorem main : Facts → Claim (-47.646) ∧ ¬Claim (-23.9587) := by
 intro F
 --> F : Facts
 have u:¬Claim (-23.9587) := fun c=>by
  --> c : Claim (-23.9587)  ⊢ False
  obtain ⟨I,a,b,A,B,n⟩:=trial F
  --> I : Integrable (fun x => ps x ^ 2) volume;  a b : ℝ;  A : HI (T ps) a
  --> B : HI (fun x => (V x - -23.9587) * ps x ^ 2) b;  n : a + b < 0
  have:=cut F c sm (pau F) I A.1 B.1
  --> this : 0 ≤ ∫ (x : X), T ps x + (V x - -23.9587) * ps x ^ 2
  rw [(A.add B).2] at this;/-> this : 0 ≤ a + b -/ linarith
 exact ⟨Real.le_sInf (by rintro _ ⟨g,k,rfl⟩;exact lower F k) (by norm_num),u⟩
```
